# Energy of the complex BH₃·BeH₂: bounds proved in Lean

## Problem

I want rigorous lower and upper bounds on the ground-state energy of the complex BH₃·BeH₂, in hartree. It has 14 electrons, whose total spin is free. The Hamiltonian is the nonrelativistic Coulomb one, with fixed point nuclei, and the energy includes their repulsion. The Lean file below gives their positions in bohr.

## Result

The exact value is between -88.90006 and -42.13629. The bounds differ by 53% of the size of the lower one.

## The claim in Lean 4

```lean
import Mathlib

open MeasureTheory

abbrev Space := EuclideanSpace ℝ (Fin 3)

/-- `N` quantum particles: their masses, their potential energy, and a condition on their wave function. -/
structure Particles (N : ℕ) where
  mass : Fin N → ℝ
  potential : (Fin N → Space) → ℝ
  Allowed : ((Fin N → Space) → ℝ) → Prop

def Particles.IsState {N : ℕ} (S : Particles N) (ψ : (Fin N → Space) → ℝ) : Prop :=
  ContDiff ℝ (⊤ : ℕ∞) ψ ∧ HasCompactSupport ψ ∧ S.Allowed ψ ∧ ∫ x, ψ x ^ 2 = 1

noncomputable def kinetic {N : ℕ} (mass : Fin N → ℝ) (ψ : (Fin N → Space) → ℝ)
    (x : Fin N → Space) : ℝ :=
  ∑ i, ∑ k, fderiv ℝ ψ x (Pi.single i (EuclideanSpace.single k 1)) ^ 2 / (2 * mass i)

noncomputable def Particles.energy {N : ℕ} (S : Particles N) (ψ : (Fin N → Space) → ℝ) : ℝ :=
  ∫ x, (kinetic S.mass ψ x + S.potential x * ψ x ^ 2)

noncomputable def Particles.groundEnergy {N : ℕ} (S : Particles N) : ℝ :=
  sInf (S.energy '' {ψ | S.IsState ψ})

/-- The Pauli principle for electrons, of which the first `up` have spin up and the rest spin down. -/
def Pauli {N : ℕ} (up : ℕ) (ψ : (Fin N → Space) → ℝ) : Prop :=
  ∀ i j : Fin N, i ≠ j → (i.val < up ↔ j.val < up) → ∀ x, ψ (x ∘ Equiv.swap i j) = -ψ x

/-- The Coulomb energy of electrons at `x`, among nuclei given as (charge, position). -/
noncomputable def coulomb {N : ℕ} (nuclei : List (ℝ × Space)) (x : Fin N → Space) : ℝ :=
  ∑ i, ((∑ j ∈ Finset.Iio i, 1 / ‖x i - x j‖) - (nuclei.map fun n => n.1 / ‖x i - n.2‖).sum)

/-- The Coulomb repulsion of the nuclei, with each pair counted once. -/
noncomputable def nuclearRepulsion : List (ℝ × Space) → ℝ
  | [] => 0
  | n :: rest => (rest.map fun m => n.1 * m.1 / ‖n.2 - m.2‖).sum + nuclearRepulsion rest

/-- `N` electrons, `up` of them with spin up, among fixed nuclei. -/
noncomputable def molecule (N up : ℕ) (nuclei : List (ℝ × Space)) : Particles N where
  mass _ := 1
  potential x := coulomb nuclei x + nuclearRepulsion nuclei
  Allowed := Pauli up

/-- The same particles, with a further condition on their wave function. -/
def Particles.restrict {N : ℕ} (S : Particles N) (P : ((Fin N → Space) → ℝ) → Prop) : Particles N :=
  { S with Allowed := fun ψ => S.Allowed ψ ∧ P ψ }

/-- The same particles, with `V` added to their potential energy. -/
def Particles.perturb {N : ℕ} (S : Particles N) (V : (Fin N → Space) → ℝ) : Particles N :=
  { S with potential := fun x => S.potential x + V x }

/-- The energy levels, by the min-max principle. They are counted from 0, with multiplicity. -/
noncomputable def Particles.level {N : ℕ} (S : Particles N) (k : ℕ) : ℝ :=
  sInf {E | ∃ ψ : Fin (k + 1) → (Fin N → Space) → ℝ, ∀ c : Fin (k + 1) → ℝ, ∑ a, c a ^ 2 = 1 →
    S.IsState (∑ a, c a • ψ a) ∧ S.energy (∑ a, c a • ψ a) ≤ E}

noncomputable def mean {N : ℕ} (f ψ : (Fin N → Space) → ℝ) : ℝ :=
  ∫ x, f x * ψ x ^ 2

/-- The value of `A` in the ground state, or its least value if there are several: the lower limit of
`A ψ` as the energy of `ψ` tends to the lowest. -/
noncomputable def Particles.groundValue {N : ℕ} (S : Particles N) (A : ((Fin N → Space) → ℝ) → ℝ) : ℝ :=
  sSup {a | ∃ ε > 0, ∀ ψ, S.IsState ψ → S.energy ψ ≤ S.groundEnergy + ε → a ≤ A ψ}

noncomputable def nuclei : List (ℝ × Space) :=
  [(5, !₂[0, 0, 1.522]), (1, !₂[1.88, 0, -0.104]), (1, !₂[0, 1.883, 2.697]),
   (1, !₂[0, -1.883, 2.697]), (4, !₂[0, 0, -2.073]), (1, !₂[0, 0, -4.506]),
   (1, !₂[-1.88, 0, -0.104])]

noncomputable def quantity : ℝ :=
  (molecule 14 7 nuclei).groundEnergy

def Claim (bound : ℝ) : Prop :=
  bound ≤ quantity
```

## Numerical facts

These assertions were checked in ball arithmetic. The proof assumes them, as the proposition `Facts` about exact real numbers, with their definitions in the namespace `Numerics`. A body of `...` stands for an array in the certificate.

```python
def va(j:Nat)->Real: ...
def pf(a:Nat,j:Nat)->Real: ...
def cw(k:Nat)->Real: ...
def dw(k:Nat,a:Nat,j:Nat)->Real: ...
def lo(t:Nat,a:Nat,k:Nat)->Real: ...
def en(t:Nat,a:Nat,k:Nat)->Real: ...
def nJ(k:Nat)->Nat: ...
def dn(a:Nat,b:Nat)->Nat: ...
def lev()->Real: ...
def bv(p:Nat)->Real: ...
def bc(p:Nat,k:Nat)->Real: ...
def ci(i:Nat,p:Nat)->Real: ...
def Z(a:Nat)->Real:
    return 5 if a==0 else 4 if a==4 else 1
def R(a:Nat,k:Nat)->Real:
    return (1.88 if a==1 else -1.88 if a==6 else 0) if k==0 else (1.883 if a==2 else -1.883 if a==3 else 0) if k==1 else (1.522 if a==0 else 2.697 if a==2 or a==3 else -2.073 if a==4 else -4.506 if a==5 else -0.104)
def RR(a:Nat,b:Nat)->Real:
    return sum((R(a,k)-R(b,k))**2 for k in range(3))
def nn(v:Real,s:Real)->Real:
    return exp(-s/v)/sqrt(pi*v)**3
def uu(a:Nat,j:Nat)->Real:
    return sum(cw(k)*dw(k,a,j) for k in range(40))
@table(4,7,40,3)
def co(t:Nat,a:Nat,j:Nat,n:Nat)->Real:
    return (0.49888*3*pf(a,j)+uu(a,j)/sqrt(pi*va(j))**3 if n==0 else 0 if n==1 else -0.49888*2*pf(a,j)/va(j)) if t==0 else (pf(a,j) if t==1 else -pf(a,j) if t==2 else -cw(j)/sqrt(pi*va(j))**3) if n==1 else 0
def zz(t:Nat,a:Nat)->Real:
    return Z(a) if t==0 else 0
def box(t:Nat,a:Nat,l:Real,h:Real)->Real:
    return sum(0 if co(t,a,j,n)==0 else min(co(t,a,j,n)*(l**n*exp(-h**2/va(j))),co(t,a,j,n)*(h**n*exp(-l**2/va(j)))) for j in range(40) for n in range(3))+zz(t,a)*(0 if h<0.0000123456789 else 0.00002/h**2-1/l)
def gr(k:Nat,j:Nat)->Real:
    return (real(k)+real(j)/nJ(k))/500
assert all(0<va(j) and va(j)<66 and 0<=cw(j) for j in range(40))
assert all(dw(k,a,j)==0 or va(k)/2<va(j) for k in range(40) for a in range(7) for j in range(40))
assert all(0<nJ(k) and all(gr(k,j+1)<0.0000123456789 or 0<gr(k,j) for j in range(nJ(k))) for k in range(100000))
assert all(lo(t,a,k)<=box(t,a,gr(k,j),gr(k,j+1)) for t in range(4) for a in range(7) for k in range(100000) for j in range(nJ(k)))
assert all(lo(t,a,100000)<=sum(min(co(t,a,j,n)*0,co(t,a,j,n)*exp(-200)) for j in range(40) for n in range(3))+zz(t,a)*(-0.005) for t in range(4) for a in range(7))
assert all(en(t,a,k)<=lo(t,a,k) and en(t,a,k)<=en(t,a,k+1) for t in range(4) for a in range(7) for k in range(100001))
assert all(-1<=lo(3,0,k) for k in range(100001))
assert all(a==b or (real(dn(a,b))/500)**2<=RR(a,b) for a in range(7) for b in range(7))
def BB(t:Nat,a:Nat,b:Nat,k:Nat)->Real:
    return lo(t,b,k) if a==b else en(t,b,min(100000,max(k,dn(a,b)-k-1)))
assert all(lev()<=sum(BB(0,a,b,k) for b in range(7))-0.49888*sum(max(-BB(1,a,b,k),-BB(2,a,b,k)) for b in range(7))**2 for a in range(7) for k in range(100001))
def dterm(k:Nat,a:Nat,j:Nat,b:Nat,l:Nat)->Real:
    return 0 if dw(k,a,j)==0 or dw(k,b,l)==0 else dw(k,a,j)*dw(k,b,l)*nn((va(j)-va(k)/2)+(va(l)-va(k)/2),RR(a,b))
def DD(k:Nat)->Real:
    return sum(dterm(k,a,j,b,l) for a in range(7) for j in range(40) for b in range(7) for l in range(40))
low=14*lev()-sum(cw(k)*(7*nn(va(k),0)+DD(k)/2) for k in range(40))
assert all(0<bv(p) for p in range(56))
@table(56,56)
def SS(p:Nat,q:Nat)->Real:
    return nn(bv(p)+bv(q),sum((bc(p,k)-bc(q,k))**2 for k in range(3)))
@table(56,56)
def pv(p:Nat,q:Nat)->Real:
    return bv(p)*bv(q)/(bv(p)+bv(q))
@table(56,56,3)
def pc(p:Nat,q:Nat,k:Nat)->Real:
    return (bv(q)*bc(p,k)+bv(p)*bc(q,k))/(bv(p)+bv(q))
@table(8,7,56)
def gs(k:Nat,i:Nat,r:Nat)->Real:
    return ci(i,r) if k==0 else gs(k-1,i,r) if i<k else gs(k-1,i,r)-sum(gs(k-1,i,p)*gs(k-1,k-1,q)*SS(p,q) for p in range(56) for q in range(56))/sum(gs(k-1,k-1,p)*gs(k-1,k-1,q)*SS(p,q) for p in range(56) for q in range(56))*gs(k-1,k-1,r)
def gg(k:Nat,i:Nat,j:Nat)->Real:
    return sum(gs(k,i,p)*gs(k,j,q)*SS(p,q) for p in range(56) for q in range(56))
assert all(0<gg(k,i,i) for k in range(8) for i in range(7))
@table(14,56)
def CC(i:Nat,p:Nat)->Real:
    return gs(7,i%7,p)/sqrt(gg(7,i%7,i%7))
def cb(v:Real,d:Real)->Real:
    return 2/sqrt(pi)*(boys(0,d/v)/sqrt(v))
def TT(i:Nat,k:Nat)->Real:
    return sum(CC(i,p)*CC(i,q)*(4/(bv(p)*bv(q))*SS(p,q)*(pv(p,q)/2+(pc(p,q,k)-bc(p,k))*(pc(p,q,k)-bc(q,k)))) for p in range(56) for q in range(56))
def VV(i:Nat,a:Nat)->Real:
    return sum(CC(i,p)*CC(i,q)*SS(p,q)*cb(pv(p,q),sum((pc(p,q,k)-R(a,k))**2 for k in range(3))) for p in range(56) for q in range(56))
@table(56,56,56,56)
def er(p:Nat,q:Nat,r:Nat,s:Nat)->Real:
    return cb(pv(p,q)+pv(r,s),sum((pc(p,q,k)-pc(r,s,k))**2 for k in range(3)))
@table(14,14,56,56)
def de(i:Nat,j:Nat,p:Nat,q:Nat)->Real:
    return CC(i,p)*CC(j,q)*SS(p,q)
@table(14,14,56,56)
def eh(i:Nat,j:Nat,p:Nat,q:Nat)->Real:
    return sum(de(i,j,r,s)*er(p,q,r,s) for r in range(56) for s in range(56))
def EE(i:Nat,j:Nat,k:Nat,l:Nat)->Real:
    return sum(de(i,j,p,q)*eh(k,l,p,q) for p in range(56) for q in range(56))
def JK(i:Nat,j:Nat)->Real:
    return 0 if i==j else EE(i,i,j,j)-(EE(i,j,j,i) if i//7==j//7 else 0)
def eo(i:Nat)->Real:
    return sum(TT(i,k) for k in range(3))/2+sum(JK(i,j) for j in range(14))/2-sum(Z(a)*VV(i,a) for a in range(7))
upp=sum(eo(i) for i in range(14))
nr=sum(Z(a)*Z(b)/sqrt(RR(a,b)) if a<b else 0 for a in range(7) for b in range(7))
assert -88.90006<=low+nr and upp+nr< -42.13629
```

The certificate's arrays, by value or by size: va: 40; pf: 7 × 40; cw: 40; dw: 40 × 7 × 40; lo: 4 × 7 × 100002; en: 4 × 7 × 100002; nJ: 100000; dn: 7 × 7; lev = -1.6039870446098385; bv: 56; bc: 56 × 3; ci: 7 × 56.

## Proof

Comments that start with `-->` or `/->` are Lean's own output: what is new in the first goal and its hypotheses before the next tactic, apart from very long entries. In them, … is a subterm that hasn't changed since that goal or hypothesis was last shown.

```lean
noncomputable section
open Numerics Finset Real
def Has {α} [MeasureSpace α] (f:α→ℝ) (v:ℝ) : Prop := Integrable f ∧ ∫ x,f x=v
section
variable {α β:Type} [MeasureSpace α] [MeasureSpace β] {f g:α→ℝ} {a b:ℝ}
lemma Has.to (h:Has f a) (e:∀x,f x=g x) (k:a=b):Has g b := by rwa [←funext e,←k]
lemma Has.add (h:Has f a) (k:Has g b):Has (fun x=>f x+g x) (a+b) := ⟨h.1.add k.1,by rw [integral_add h.1 k.1,h.2,k.2]⟩
lemma Has.sub (h:Has f a) (k:Has g b):Has (fun x=>f x-g x) (a-b) := ⟨h.1.sub k.1,by rw [integral_sub h.1 k.1,h.2,k.2]⟩
lemma Has.mul (h:Has f a) (c:ℝ):Has (fun x=>c*f x) (c*a) := ⟨h.1.const_mul c,by rw [integral_const_mul,h.2]⟩
lemma hsum {ι} (s:Finset ι) {f:ι→α→ℝ} {a:ι→ℝ} (h:∀i∈s,Has (f i) (a i)):Has (fun x=>∑i∈s,f i x) (∑i∈s,a i) := …  -- left out, as it's much like another proof
lemma Has.mp (h:Has f a) {e:β≃ᵐα} (m:MeasurePreserving e):Has (fun x=>f (e x)) a :=
 ⟨m.integrable_comp_of_integrable h.1,(m.integral_comp' f).trans h.2⟩
lemma hpi [SigmaFinite (volume:Measure α)] {n} {f:Fin n→α→ℝ} {a:Fin n→ℝ} (h:∀i,Has (f i) (a i)):Has (fun x:Fin n→α=>∏i,f i (x i)) (∏i,a i) := …  -- left out, as it's much like another proof
end
lemma ton {α β:Type} [MeasurableSpace α] [MeasureSpace β] [SFinite (volume:Measure β)] {μ:Measure α} [SFinite μ] {F:α×β→ℝ} {g:α→ℝ} (m:Measurable F) (p:∀x,0≤F x) (h:∀ᵐ x ∂μ,Has (fun y=>F (x,y)) (g x)) (i:Integrable g μ):Integrable F (μ.prod volume) ∧ ∫x,F x ∂μ.prod volume=∫x,g x ∂μ := by
 have I:Integrable F (μ.prod volume) := (integrable_prod_iff m.aestronglyMeasurable).2 ⟨h.mono fun _ h=>h.1,i.congr (h.mono fun x h=>by simp only [Real.norm_of_nonneg (p _),h.2])⟩
 exact ⟨I,by rw [integral_prod _ I];/-> ⊢ ∫ (x : α), ∫ (y : β), F (x, y) ∂μ = ∫ (x : α), g x ∂μ -/ exact integral_congr_ae (h.mono fun _ h=>h.2)⟩
def N (v:ℝ) (A x:Space) := nn v (‖x-A‖^2)
lemma nsq (x:Space):‖x‖^2=∑k,x k^2 := EuclideanSpace.real_norm_sq_eq x
lemma Ns (v A B):N v A B=N v B A := by rw [N,N,norm_sub_rev]
lemma Np (v A B):0≤N v A B := by unfold N nn;positivity
open ProbabilityTheory in
lemma mom1 {v:ℝ} (h:0<v) (m a b c:ℝ):Has (fun x=>exp (-(x-m)^2/v)/√(π*v)*(a*(x-m)^2+b*x+c)) (a*(v/2)+b*m+c) := by
 obtain ⟨w,e⟩:∃w:NNReal,(w:ℝ)=v/2:=⟨⟨v/2,by positivity⟩,rfl⟩
 have n:w≠0:=by rintro rfl;simp at e;/-> e : 0 = v / 2  ⊢ False -/ linarith
 have L:MemLp (fun x:ℝ=>x) 2 (gaussianReal m w):=memLp_id_gaussianReal 2
 have i:Integrable (fun x=>a*(x-m)^2) (gaussianReal m w):=(L.sub (memLp_const m)).integrable_sq.const_mul a
 have j:=(L.integrable (by norm_num)).const_mul b
 --> j : Integrable (fun x => b * x) (gaussianReal m w)
 have k:=(i.fun_add j).fun_add (integrable_const c)
 --> k : Integrable (fun i => a * (i - m) ^ 2 + b * i + c) (gaussianReal m w)
 have p x:exp (-(x-m)^2/v)/√(π*v)=gaussianPDFReal m w x:=by
  rw [gaussianPDFReal,e,show 2*π*(v/2)=π*v by ring,show 2*(v/2)=v by ring];/-> ⊢ rexp (-(x - m) ^ 2 / v) / √(π * v) = (√(π * v))⁻¹ * rexp (-(x - m) ^ 2 / v) -/ ring
 simp only [p]
 --> ⊢ Has (fun x => gaussianPDFReal m w x * (a * (x - m) ^ 2 + b * x + c)) (a * (v / 2) + b * m + c)
 constructor
 --> ⊢ Integrable (fun x => gaussianPDFReal m w x * (a * (x - m) ^ 2 + b * x + c)) ℙ
 · rw [gaussianReal_of_var_ne_zero _ n,integrable_withDensity_iff_integrable_smul' (measurable_gaussianPDF _ _) (by simp [gaussianPDF])] at k
   --> k : Integrable (fun x => (gaussianPDF m w x).toReal • (a * (x - m) ^ 2 + b * x + c)) ℙ
   simpa using k
 --> ⊢ ∫ (x : ℝ), (fun x => gaussianPDFReal m w x * (a * (x - m) ^ 2 + b * x + c)) x = a * (v / 2) + b * m + c
 · refine (integral_gaussianReal_eq_integral_smul (f:=fun x=>a*(x-m)^2+b*x+c) n).symm.trans ?_
   --> ⊢ ∫ (x : ℝ), a * (x - m) ^ 2 + b * x + c ∂gaussianReal m w = a * (v / 2) + b * m + c
   have V:=variance_fun_id_gaussianReal (μ:=m) (v:=w)
   --> V : Var[fun x => x; gaussianReal m w] = ↑w
   rw [variance_eq_integral (by fun_prop),integral_id_gaussianReal] at V
   --> V : ∫ (ω : ℝ), (ω - m) ^ 2 ∂gaussianReal m w = ↑w
   rw [integral_add (i.fun_add j) (integrable_const c),integral_add i j,integral_const_mul,integral_const_mul,V];/-> ⊢ a * ↑w + b * ∫ (a : ℝ), a ∂gaussianReal m w + ∫ (a : ℝ), c ∂gaussianReal m w = a * (v / 2) + b * m + c -/ simp [e]
lemma Npr (v A x):N v A x=∏k,exp (-(x k-A k)^2/v)/√(π*v) := by
 simp only [N,nn,nsq,Fin.sum_univ_three,Fin.prod_univ_three,neg_add,add_div,exp_add,PiLp.sub_apply];/-> ⊢ rexp (-(x.ofLp 0 - A.ofLp 0) ^ 2 / v) * rexp (-(x.ofLp 1 - A.ofLp 1) ^ 2 / v) * rexp (-(x.ofLp 2 - A.ofLp 2) ^ 2 / v) / √(π * v) ^ 3 = rexp (-(x.ofLp 0 - A.ofLp 0) ^ 2 / v) / √(π * v) * (rexp (-(x.ofLp 1 - A.ofLp 1) ^ 2 / v) / √(π * v)) * (rexp (-(x.ofLp 2 - A.ofLp 2) ^ 2 / v) / √(π * v)) -/ ring
lemma mom3 {v:ℝ} (h:0<v) (A:Space) (a b c:Fin 3→ℝ):Has (fun x=>N v A x*∏k,(a k*(x k-A k)^2+b k*x k+c k)) (∏k,(a k*(v/2)+b k*A k+c k)) :=
 ((hpi fun k=>mom1 h (A k) (a k) (b k) (c k)).mp (EuclideanSpace.volume_preserving_symm_measurableEquiv_toLp (Fin 3))).to (fun x=>by rw [Npr,prod_mul_distrib];rfl) rfl
lemma N1 {v:ℝ} (h:0<v) (A):Has (N v A) 1 := by simpa using mom3 h A 0 0 1
lemma N2 {v:ℝ} (h:0<v) (A k) (a b:ℝ):Has (fun x=>N v A x*((x k-a)*(x k-b))) (v/2+(A k-a)*(A k-b)) := by
 refine (mom3 h A (Pi.single k 1) (Pi.single k (2*A k-a-b)) (Pi.mulSingle k (a*b-A k^2))).to (fun x=>?_) ?_ <;>
  (rw [Fintype.prod_eq_single k (by intro j h;simp [h])];simp only [Pi.single_eq_same,Pi.mulSingle_eq_same];ring)
def cen (v w:ℝ) (A B:Space):Space:=WithLp.toLp 2 fun k=>(w*A k+v*B k)/(v+w)
lemma NN {v w:ℝ} (h:0<v) (k:0<w) (A B x):N v A x*N w B x=N (v+w) B A*N (v*w/(v+w)) (cen v w A B) x := by
 simp only [N,nn,div_mul_div_comm,←exp_add,←mul_pow]
 congr 2
 · simp only [nsq,Fin.sum_univ_three,cen,PiLp.sub_apply];field_simp;ring
 · rw [←sqrt_mul (by positivity),←sqrt_mul (by positivity)];congr 1;field_simp
lemma ov {v w:ℝ} (h:0<v) (k:0<w) (A B):Has (fun x=>N v A x*N w B x) (N (v+w) B A) :=
 ((N1 (by positivity) _).mul _).to (fun x=>(NN h k A B x).symm) (mul_one _)
abbrev X:=Fin 14→Space
def ev (i:Fin 14) (k:Fin 3):X:=Pi.single i (EuclideanSpace.single k 1)
def pt (f:ℕ→ℝ):Space:=WithLp.toLp 2 fun k=>f k
lemma ptd (f g):‖pt f-pt g‖^2=∑k∈range 3,(f k-g k)^2:=by rw [nsq,sum_range];rfl
abbrev Mo:=molecule 14 7 nuclei
lemma pot (x:X):Mo.potential x=∑i,((1/2)*∑j,1/‖x i-x j‖-∑a∈range 7,Z a/‖x i-pt (R a)‖)+nr := by
 have e:nuclei=(List.range 7).map fun a=>(Z a,pt (R a)):=by
  have p f:pt f=!₂[f 0,f 1,f 2]:=by ext k;/-> k : Fin 3  ⊢ (pt f).ofLp k = !₂[f 0, f 1, f 2].ofLp k -/ fin_cases k <;> rfl
  simp [nuclei,List.range_succ,Z,p,R]
 have d a b:‖pt (R a)-pt (R b)‖=√(RR a b):=by rw [RR,←ptd,sqrt_sq (norm_nonneg _)]
 change coulomb _ x+nuclearRepulsion _=_
 --> ⊢ coulomb nuclei x + nuclearRepulsion nuclei = …
 congr 1
 --> ⊢ coulomb nuclei x = ∑ i, (1 / 2 * ∑ j, 1 / ‖x i - x j‖ - ∑ a ∈ range 7, Z a / ‖x i - pt (R a)‖)
 · simp only [coulomb,sum_sub_distrib];congr 1
   --> ⊢ ∑ x_1, ∑ j < x_1, 1 / ‖x x_1 - x j‖ = ∑ x_1, 1 / 2 * ∑ j, 1 / ‖x x_1 - x j‖
   · have q (i j:Fin 14):1/‖x i-x j‖=(if j∈Iio i then 1/‖x i-x j‖ else 0)+(if i∈Iio j then 1/‖x j-x i‖ else 0):=by
      rcases lt_trichotomy i j with h|h|h
      --> h : i < j
      · simp [h,h.not_gt,norm_sub_rev]
      --> h : i = j
      · simp [h]
      --> h : j < i
      · simp [h,h.not_gt]
     have r:=sum_congr (s₁:=univ) rfl fun i _=>sum_congr (s₁:=univ) rfl fun j _=>q i j
     --> r : ∑ i, ∑ j, 1 / ‖x i - x j‖ = ∑ i, ∑ j, ((if j ∈ Iio i then 1 / ‖x i - x j‖ else 0) + if i ∈ Iio j then 1 / ‖x j - x i‖ else 0)
     simp only [sum_add_distrib] at r
     --> r : ∑ i, ∑ j, 1 / ‖x i - x j‖ = (∑ x_1, ∑ x_2, if x_2 ∈ Iio x_1 then 1 / ‖x x_1 - x x_2‖ else 0) + ∑ x_1, ∑ x_2, if x_1 ∈ Iio x_2 then 1 / ‖x x_2 - x x_1‖ else 0
     conv at r=>rhs;rhs;rw [sum_comm]
     --> r : ∑ i, ∑ j, 1 / ‖x i - x j‖ = … + ∑ y, ∑ x_1, if x_1 ∈ Iio y then 1 / ‖x y - x x_1‖ else 0
     simp only [sum_ite_mem,univ_inter] at r
     --> r : ∑ i, ∑ j, 1 / ‖x i - x j‖ = ∑ x_1, ∑ x_2 < x_1, 1 / ‖x x_1 - x x_2‖ + ∑ x_1, ∑ x_2 < x_1, 1 / ‖x x_1 - x x_2‖
     rw [←mul_sum,r];/-> ⊢ ∑ x_1, ∑ j < x_1, 1 / ‖x x_1 - x j‖ = 1 / 2 * (∑ x_1, ∑ x_2 < x_1, 1 / ‖x x_1 - x x_2‖ + ∑ x_1, ∑ x_2 < x_1, 1 / ‖x x_1 - x x_2‖) -/ ring
   --> ⊢ ∑ x_1, (List.map (fun n => n.1 / ‖x x_1 - n.2‖) nuclei).sum = ∑ x_1, ∑ a ∈ range 7, Z a / ‖x x_1 - pt (R a)‖
   · refine sum_congr rfl fun i _=>?_
     --> i : Fin 14;  x✝ : i ∈ univ
     --> ⊢ (List.map (fun n => n.1 / ‖x i - n.2‖) nuclei).sum = ∑ a ∈ range 7, Z a / ‖x i - pt (R a)‖
     simp [e,List.range_succ,sum_range_succ,add_assoc]
 --> ⊢ nuclearRepulsion nuclei = nr
 · simp [e,List.range_succ,nuclearRepulsion,nr,sum_range_succ,d,add_assoc]
def Dv (v:X) (f g:X→ℝ):=∀x,HasDerivAt (fun t:ℝ=>f (x+t•v)) (g x) 0
lemma dv {f:X→ℝ} (h:Differentiable ℝ f) (v):Dv v f (fun x=>fderiv ℝ f x v):=fun x=>(h x).hasFDerivAt.hasLineDerivAt v
def KK (f:X→ℝ) (i:Fin 14) (x:X):=∑k,fderiv ℝ f x (ev i k)^2
lemma kin (f x):kinetic Mo.mass f x=(1/2)*∑i,KK f i x:=by
 simp only [kinetic,KK,mul_sum,molecule,ev];congr! 2;/-> x✝¹ : Fin 14;  a✝¹ : x✝¹ ∈ univ;  x✝ : Fin 3;  a✝ : x✝ ∈ univ  ⊢ (fderiv ℝ f x) (Pi.single x✝¹ (EuclideanSpace.single x✝ 1)) ^ 2 / (2 * 1) = 1 / 2 * (fderiv ℝ f x) (Pi.single x✝¹ (EuclideanSpace.single x✝ 1)) ^ 2 -/ ring
macro "sc":tactic=>`(tactic|repeat (with_reducible refine Finset.sum_congr rfl fun _ _=>?_))
section
variable {f:X→ℝ} (S:Mo.IsState f)
include S
lemma ic {g:X→ℝ} (c:Continuous g):Integrable fun x=>g x*f x^2 := by
 have h:HasCompactSupport fun x=>g x*f x^2:=S.2.1.mono (by intro x;/-> x : Fin 14 → Space  ⊢ (x ∈ Function.support fun x => g x * f x ^ 2) → x ∈ Function.support f -/ simp)
 exact (c.mul (S.1.continuous.pow 2)).integrable_of_hasCompactSupport h
lemma cd (v):Continuous fun x=>fderiv ℝ f x v:=(S.1.continuous_fderiv (by simp)).clm_apply continuous_const
lemma idd (v):Integrable fun x=>fderiv ℝ f x v^2:=
 ((cd S v).memLp_of_hasCompactSupport (p:=2) (S.2.1.fderiv_apply ℝ v)).integrable_sq
lemma iK (i):Integrable (KK f i):=integrable_finset_sum _ fun k _=>idd S _
lemma fld {a b:X→ℝ} {v} (ca:Continuous a) (cb:Continuous b) (d:Dv v a b):∫x,(b x-a x^2)*f x^2≤∫x,fderiv ℝ f x v^2 := by
 have c:=S.1.continuous
 --> c : Continuous f
 have c':=cd S v
 --> c' : Continuous fun x => (fderiv ℝ f x) v
 have I:Integrable fun x=>a x*(2*f x*fderiv ℝ f x v):=
  (ca.mul ((continuous_const.mul c).mul c')).integrable_of_hasCompactSupport (S.2.1.mono (by intro x;simp;/-> x : Fin 14 → Space  ⊢ ¬a x = 0 → ¬f x = 0 → ¬(fderiv ℝ f x) v = 0 → ¬f x = 0 -/ tauto))
 have D:Dv v (fun x=>f x^2) (fun x=>2*f x*fderiv ℝ f x v):=fun x=>((dv (S.1.differentiable (by simp)) v x).fun_pow 2).congr_deriv (by simp)
 have e:=integral_bilinear_hasLineDerivAt_right_eq_neg_left_of_integrable (μ:=volume) (B:=ContinuousLinearMap.mul ℝ ℝ) (f:=a) (f':=b) (g:=fun x=>f x^2) (g':=fun x=>2*f x*fderiv ℝ f x v) (v:=v) (ic S cb) I (ic S ca) (fun x _=>d x) (fun x _=>D x)
 --> e : ∫ (x : X), ((ContinuousLinearMap.mul ℝ ℝ) (a x)) (2 * f x * (fderiv ℝ f x) v) = -∫ (x : X), ((ContinuousLinearMap.mul ℝ ℝ) (b x)) (f x ^ 2)
 simp only [ContinuousLinearMap.mul_apply'] at e
 --> e : ∫ (x : X), a x * (2 * f x * (fderiv ℝ f x) v) = -∫ (x : X), b x * f x ^ 2
 have H:=((Has.add ⟨I,e⟩ ⟨ic S cb,rfl⟩).add ⟨idd S v,rfl⟩)
 --> H : Has (fun x => a x * (2 * f x * (fderiv ℝ f x) v) + b x * f x ^ 2 + (fderiv ℝ f x) v ^ 2) (((-∫ (x : X), b x * f x ^ 2) + ∫ (x : X), b x * f x ^ 2) + ∫ (x : X), (fderiv ℝ f x) v ^ 2)
 refine (integral_mono (ic S (by fun_prop)) H.1 fun x=>?_).trans (by rw [H.2];/-> ⊢ ((-∫ (x : X), b x * f x ^ 2) + ∫ (x : X), b x * f x ^ 2) + ∫ (x : X), (fderiv ℝ f x) v ^ 2 ≤ ∫ (x : X), (fderiv ℝ f x) v ^ 2 -/ simp)
 --> x : X
 --> ⊢ (b x - a x ^ 2) * f x ^ 2 ≤ a x * (2 * f x * (fderiv ℝ f x) v) + b x * f x ^ 2 + (fderiv ℝ f x) v ^ 2
 dsimp only;nlinarith [sq_nonneg (a x*f x+fderiv ℝ f x v)]
lemma rad (i) {y:X→ Space} (cy:Continuous y) (hy:∀x k (t:ℝ),y (x+t•ev i k)=y x+t•EuclideanSpace.single k 1) (h g:ℝ→ℝ) (d:∀s,0≤ s → HasDerivAt h (g s) s) (cg:Continuous fun x=>g (‖y x‖^2)):
 ∫x,(3*h (‖y x‖^2)+‖y x‖^2*(2*g (‖y x‖^2)-h (‖y x‖^2)^2))*f x^2≤∫x,KK f i x := by
 have ch:Continuous fun x=>h (‖y x‖^2):=continuous_iff_continuousAt.2 fun x=>(d _ (sq_nonneg ‖y x‖)).continuousAt.comp (f:=fun x=>‖y x‖^2) (by fun_prop)
 have ck k:Continuous fun x=>y x k:=by fun_prop
 have ca k:=ch.fun_mul (ck k)
 --> ca : ∀ (k : Fin 3), Continuous fun i => h (‖y i‖ ^ 2) * (y i).ofLp k
 have cb k:=ch.fun_add ((cg.const_mul 2).fun_mul ((ck k).fun_pow 2))
 --> cb : ∀ (k : Fin 3), Continuous fun i => h (‖y i‖ ^ 2) + 2 * g (‖y i‖ ^ 2) * (y i).ofLp k ^ 2
 have H k:=fld S (v:=ev i k) (ca k) (cb k) (fun x=>by
  --> k : Fin 3;  x : X
  --> ⊢ HasDerivAt (fun t => h (‖y (x + t • ev i k)‖ ^ 2) * (y (x + t • ev i k)).ofLp k) (h (‖y x‖ ^ 2) + 2 * g (‖y x‖ ^ 2) * (y x).ofLp k ^ 2) 0
  simp only [hy]
  --> ⊢ HasDerivAt (fun t => h (‖y x + t • EuclideanSpace.single k 1‖ ^ 2) * (y x + t • EuclideanSpace.single k 1).ofLp k) … 0
  have l:=((hasDerivAt_id' (0:ℝ)).smul_const (EuclideanSpace.single k (1:ℝ))).const_add (y x)
  --> l : HasDerivAt (fun x_1 => y x + x_1 • EuclideanSpace.single k 1) (1 • EuclideanSpace.single k 1) 0
  have m:=(d _ (sq_nonneg ‖y x+(0:ℝ)•EuclideanSpace.single k (1:ℝ)‖)).comp (0:ℝ) l.norm_sq
  --> m : HasDerivAt (h ∘ fun x_1 => ‖y x + x_1 • EuclideanSpace.single k 1‖ ^ 2) (g (‖y x + 0 • EuclideanSpace.single k 1‖ ^ 2) * (2 * inner ℝ (y x + 0 • EuclideanSpace.single k 1) (1 • EuclideanSpace.single k 1))) 0
  refine (m.mul ((EuclideanSpace.proj (𝕜:=ℝ) k).hasFDerivAt.comp_hasDerivAt (0:ℝ) l)).congr_deriv ?_
  --> ⊢ g (‖y x + 0 • EuclideanSpace.single k 1‖ ^ 2) * (2 * inner ℝ (y x + 0 • EuclideanSpace.single k 1) (1 • EuclideanSpace.single k 1)) * (⇑(EuclideanSpace.proj k) ∘ fun x_1 => y x + x_1 • EuclideanSpace.single k 1) 0 + (h ∘ fun x_1 => ‖y x + x_1 • EuclideanSpace.single k 1‖ ^ 2) 0 * (EuclideanSpace.proj k) (1 • EuclideanSpace.single k 1) = h (‖y x‖ ^ 2) + …
  simp [EuclideanSpace.inner_single_right];/-> ⊢ g (‖y x‖ ^ 2) * (2 * (y x).ofLp k) * (y x).ofLp k + h (‖y x‖ ^ 2) = … -/ ring)
 --> H : ∀ (k : Fin 3), ∫ (x : X), (h (‖y x‖ ^ 2) + 2 * g (‖y x‖ ^ 2) * (y x).ofLp k ^ 2 - (h (‖y x‖ ^ 2) * (y x).ofLp k) ^ 2) * f x ^ 2 ≤ ∫ (x : X), (fderiv ℝ f x) (ev i k) ^ 2
 have Q:=sum_le_sum (s:=univ) fun k _=>H k
 --> Q : ∑ i, ∫ (x : X), (h (‖y x‖ ^ 2) + 2 * g (‖y x‖ ^ 2) * (y x).ofLp i ^ 2 - (h (‖y x‖ ^ 2) * (y x).ofLp i) ^ 2) * f x ^ 2 ≤ ∑ i_1, ∫ (x : X), (fderiv ℝ f x) (ev i i_1) ^ 2
 rw [←integral_finset_sum _ fun k _=>idd S _,←integral_finset_sum _ fun k _=>ic S ((cb k).fun_sub ((ca k).fun_pow 2))] at Q
 --> Q : ∫ (a : X), ∑ i, (h (‖y a‖ ^ 2) + 2 * g (‖y a‖ ^ 2) * (y a).ofLp i ^ 2 - (h (‖y a‖ ^ 2) * (y a).ofLp i) ^ 2) * f a ^ 2 ≤ ∫ (a : X), ∑ i_1, (fderiv ℝ f a) (ev i i_1) ^ 2
 refine le_trans (le_of_eq ?_) Q
 --> ⊢ … = ∫ (a : X), ∑ i, (h (‖y a‖ ^ 2) + 2 * g (‖y a‖ ^ 2) * (y a).ofLp i ^ 2 - (h (‖y a‖ ^ 2) * (y a).ofLp i) ^ 2) * f a ^ 2
 congr 1;ext x;simp only [nsq,Fin.sum_univ_three];/-> x : X  ⊢ (long) -/ ring
lemma hardy (i) {y:X→ Space} (cy:Continuous y) (hy:∀x k (t:ℝ),y (x+t•ev i k)=y x+t•EuclideanSpace.single k 1):Integrable (fun x=>1/‖y x‖^2*f x^2) ∧ ∫x,1/‖y x‖^2*f x^2≤4*∫x,KK f i x := by
 let F (e:ℝ) x:=‖y x‖^2/(‖y x‖^2+e)^2*f x^2
 have I e (h:0<e):Integrable (F e):=ic S (by fun_prop (disch:=intros;/-> e : ℝ;  h : 0 < e;  x✝ : X  ⊢ (‖y x✝‖ ^ 2 + e) ^ 2 ≠ 0 -/ positivity))
 have B e (h:0<e):∫x,F e x≤4*∫x,KK f i x:=by
  have q:=rad S i cy hy (fun s=>(1/2)/(s+e)) (fun s=>-(1/2)/(s+e)^2) (fun s p=>((hasDerivAt_const s (1/2:ℝ)).div ((hasDerivAt_id' s).add_const e) (by positivity)).congr_deriv (by simp)) (by fun_prop (disch:=intros;/-> x✝ : X  ⊢ (‖y x✝‖ ^ 2 + e) ^ 2 ≠ 0 -/ positivity))
  --> q : ∫ (x : X), (3 * (1 / 2 / (‖y x‖ ^ 2 + e)) + ‖y x‖ ^ 2 * (2 * (-(1 / 2) / (‖y x‖ ^ 2 + e) ^ 2) - (1 / 2 / (‖y x‖ ^ 2 + e)) ^ 2)) * f x ^ 2 ≤ ∫ (x : X), KK f i x
  refine le_trans ?_ (mul_le_mul_of_nonneg_left q (by norm_num))
  --> ⊢ ∫ (x : X), F e x ≤ 4 * ∫ (x : X), (3 * (1 / 2 / (‖y x‖ ^ 2 + e)) + ‖y x‖ ^ 2 * (2 * (-(1 / 2) / (‖y x‖ ^ 2 + e) ^ 2) - (1 / 2 / (‖y x‖ ^ 2 + e)) ^ 2)) * f x ^ 2
  rw [←integral_const_mul]
  --> ⊢ ∫ (x : X), F e x ≤ ∫ (a : X), 4 * ((3 * (1 / 2 / (‖y a‖ ^ 2 + e)) + ‖y a‖ ^ 2 * (2 * (-(1 / 2) / (‖y a‖ ^ 2 + e) ^ 2) - (1 / 2 / (‖y a‖ ^ 2 + e)) ^ 2)) * f a ^ 2)
  refine integral_mono (I e h) ((ic S (by fun_prop (disch:=intros;positivity))).const_mul _) fun x=>?_
  --> x : X
  --> ⊢ F e x ≤ 4 * ((3 * (1 / 2 / (‖y x‖ ^ 2 + e)) + ‖y x‖ ^ 2 * (2 * (-(1 / 2) / (‖y x‖ ^ 2 + e) ^ 2) - (1 / 2 / (‖y x‖ ^ 2 + e)) ^ 2)) * f x ^ 2)
  simp only [F];rw [←mul_assoc];gcongr ?_*_;field_simp;/-> ⊢ ‖y x‖ ^ 2 * 2 ^ 2 ≤ 4 * ((‖y x‖ ^ 2 + e) * 3 * 2 + ‖y x‖ ^ 2 * (-2 ^ 2 - 1)) -/ nlinarith
 have p:0≤4*∫x,KK f i x:=by unfold KK;/-> ⊢ 0 ≤ 4 * ∫ (x : X), ∑ k, (fderiv ℝ f x) (ev i k) ^ 2 -/ positivity
 have c:=S.1.continuous
 --> c : Continuous f
 have m:AEStronglyMeasurable (fun x=>1/‖y x‖^2*f x^2) volume:=Measurable.aestronglyMeasurable (by fun_prop)
 have n:0≤ᵐ[volume] fun x=>1/‖y x‖^2*f x^2:=.of_forall fun x=>by dsimp;/-> x : X  ⊢ 0 ≤ 1 / ‖y x‖ ^ 2 * f x ^ 2 -/ positivity
 have T x:Filter.Tendsto (fun n:ℕ=>F (1/(n+1)) x) .atTop (nhds (1/‖y x‖^2*f x^2)):=by
  by_cases z:‖y x‖=0
  --> z : ‖y x‖ = 0
  · simp [F,z]
  --> z : ¬‖y x‖ = 0
  have c:ContinuousAt (fun e=>F e x) 0:=by unfold F;/-> ⊢ ContinuousAt (fun e => ‖y x‖ ^ 2 / (‖y x‖ ^ 2 + e) ^ 2 * f x ^ 2) 0 -/ fun_prop (disch:=positivity)
  rw [show 1/‖y x‖^2*f x^2=F 0 x by simp only [F,add_zero];/-> ⊢ 1 / ‖y x‖ ^ 2 * f x ^ 2 = ‖y x‖ ^ 2 / (‖y x‖ ^ 2) ^ 2 * f x ^ 2 -/ field_simp]
  --> ⊢ Filter.Tendsto (fun n => F (1 / (↑n + 1)) x) Filter.atTop (nhds (F 0 x))
  exact c.tendsto.comp tendsto_one_div_add_atTop_nhds_zero_nat
 have L:∫⁻x,ENNReal.ofReal (1/‖y x‖^2*f x^2)≤.ofReal (4*∫x,KK f i x):=by
  rw [←lintegral_congr fun x=>(ENNReal.tendsto_ofReal (T x)).liminf_eq]
  --> ⊢ ∫⁻ (a : X), Filter.liminf (fun a_1 => ENNReal.ofReal (F (1 / (↑a_1 + 1)) a)) Filter.atTop ≤ …
  refine (lintegral_liminf_le (by intro n;unfold F;fun_prop)).trans (Filter.liminf_le_of_frequently_le' (.of_forall fun n=>?_))
  --> n : ℕ  ⊢ ∫⁻ (a : X), ENNReal.ofReal (F (1 / (↑n + 1)) a) ≤ ENNReal.ofReal (4 * ∫ (x : X), KK f i x)
  rw [←ofReal_integral_eq_lintegral_ofReal (I _ (by positivity)) (.of_forall fun x=>by dsimp [F];/-> x : X  ⊢ 0 ≤ ‖y x‖ ^ 2 / (‖y x‖ ^ 2 + 1 / (↑n + 1)) ^ 2 * f x ^ 2 -/ positivity)]
  --> ⊢ ENNReal.ofReal (∫ (x : X), F (1 / (↑n + 1)) x) ≤ ENNReal.ofReal (4 * ∫ (x : X), KK f i x)
  exact ENNReal.ofReal_le_ofReal (B _ (by positivity))
 exact ⟨⟨m,(hasFiniteIntegral_iff_ofReal n).2 (L.trans_lt ENNReal.ofReal_lt_top)⟩,by rw [integral_eq_lintegral_of_nonneg_ae n m];/-> ⊢ (∫⁻ (a : X), ENNReal.ofReal (1 / ‖y a‖ ^ 2 * f a ^ 2)).toReal ≤ 4 * ∫ (x : X), KK f i x -/ exact ENNReal.toReal_le_of_le_ofReal p L⟩
lemma icou (i) {y:X→ Space} (cy:Continuous y) (hy:∀x k (t:ℝ),y (x+t•ev i k)=y x+t•EuclideanSpace.single k 1):Integrable (fun x=>1/‖y x‖*f x^2) := by
 have c:=S.1.continuous
 --> c : Continuous f
 refine ((hardy S i cy hy).1.fun_add (ic S (continuous_const (y:=1)))).mono' (Measurable.aestronglyMeasurable (by fun_prop)) (.of_forall fun x=>?_)
 --> x : X  ⊢ ‖1 / ‖y x‖ * f x ^ 2‖ ≤ 1 / ‖y x‖ ^ 2 * f x ^ 2 + 1 * f x ^ 2
 rw [Real.norm_of_nonneg (by positivity),←add_mul,←one_div_pow];gcongr ?_*_;/-> ⊢ 1 / ‖y x‖ ≤ (1 / ‖y x‖) ^ 2 + 1 -/ nlinarith [sq_nonneg (1/‖y x‖-1)]
lemma iV:Integrable fun x=>Mo.potential x*f x^2:=by
 simp only [pot,add_mul,sum_mul,sub_mul,mul_assoc]
 --> ⊢ Integrable (fun x => ∑ x_1, (1 / 2 * ∑ i, 1 / ‖x x_1 - x i‖ * f x ^ 2 - ∑ i ∈ range 7, Z i / ‖x x_1 - pt (R i)‖ * f x ^ 2) + nr * f x ^ 2) volume
 refine (integrable_finset_sum _ fun i _=>Integrable.sub (Integrable.const_mul (integrable_finset_sum _ fun j _=>?_) _) (integrable_finset_sum _ fun a _=>?_)).fun_add (ic S continuous_const)
 --> i : Fin 14;  x✝¹ : i ∈ univ;  j : Fin 14;  x✝ : j ∈ univ
 --> ⊢ Integrable (fun a => 1 / ‖a i - a j‖ * f a ^ 2) volume
 · by_cases h:j=i
   --> h : j = i
   · simp [h]
   --> h : ¬j = i
   exact icou S i (by fun_prop) (by intros;simp [ev,h];/-> x✝ : X;  k✝ : Fin 3;  t✝ : ℝ  ⊢ x✝ i + t✝ • EuclideanSpace.single k✝ 1 - x✝ j = x✝ i - x✝ j + t✝ • EuclideanSpace.single k✝ 1 -/ abel)
 --> i : Fin 14;  x✝¹ : i ∈ univ;  a : ℕ;  x✝ : a ∈ range 7
 --> ⊢ Integrable (fun a_1 => Z a / ‖a_1 i - pt (R a)‖ * f a_1 ^ 2) volume
 · exact ((icou S i (y:=fun x=>x i-pt (R a)) (by fun_prop) (by intros;simp [ev];abel)).const_mul (Z a)).congr (.of_forall fun x=>by ring)
end
def PP (t a:ℕ) (r:ℝ):=(∑j∈range 40,∑n∈range 3,co t a j n*(r^n*exp (-r^2/va j)))+zz t a*(0.00002/r^2-1/r)
def ix (r:ℝ):=min 100000 ⌊500*r⌋₊
lemma mm {c l x h:ℝ} (a:l≤x) (b:x≤h):min (c*l) (c*h)≤c*x:=by
 rcases le_total 0 c with p|p
 · exact min_le_of_left_le (by nlinarith)
 · exact min_le_of_right_le (by nlinarith)
lemma Zp (a):0≤Z a:=Nat.cast_nonneg _
lemma cell (F:Facts) {t a} (ht:t<4) (ha:a<7) {r:ℝ} (p:0≤r):lo t a (ix r)≤PP t a r:=by
 obtain ⟨v,-,J,B,T,-⟩:=F
 --> v : ∀ j < 40, 0 < va j ∧ va j < 66 ∧ 0 ≤ cw j
 --> J : ∀ k < 100000, 0 < nJ k ∧ ∀ j < nJ k, gr k (j + 1) < 123456789e-13 ∨ 0 < gr k j
 --> B : ∀ t < 4, ∀ a < 7, ∀ k < 100000, ∀ j < nJ k, lo t a k ≤ Numerics.box t a (gr k j) (gr k (j + 1))
 --> T : ∀ t < 4, ∀ a < 7, lo t a 100000 ≤ ∑ j ∈ range 40, ∑ n ∈ range 3, min (co t a j n * 0) (co t a j n * rexp (-200)) + zz t a * -5e-3
 have z:0≤zz t a:=by unfold zz;split_ifs;/-> h✝ : t = 0  ⊢ 0 ≤ Z a -/ exacts [Zp a,le_rfl]
 have l:=Nat.floor_le (show 0≤500*r by positivity)
 --> l : ↑⌊500 * r⌋₊ ≤ 500 * r
 have u:=Nat.lt_floor_add_one (500*r)
 --> u : 500 * r < ↑⌊500 * r⌋₊ + 1
 unfold ix
 --> ⊢ lo t a (min 100000 ⌊500 * r⌋₊) ≤ PP t a r
 generalize ⌊500*r⌋₊=k at *
 --> k : ℕ;  l : ↑k ≤ 500 * r;  u : 500 * r < ↑k + 1  ⊢ lo t a (min 100000 k) ≤ PP t a r
 rcases lt_or_ge k 100000 with h|h
 --> h : k < 100000
 · rw [min_eq_right h.le]
   --> ⊢ lo t a k ≤ PP t a r
   have n:(0:ℝ)<nJ k:=by exact_mod_cast (J k h).1
   have q:0≤(500*r-k)*nJ k:=mul_nonneg (by linarith) n.le
   have l':=(div_le_iff₀ n).2 (Nat.floor_le q)
   --> l' : ↑⌊(500 * r - ↑k) * ↑(nJ k)⌋₊ / ↑(nJ k) ≤ 500 * r - ↑k
   have u':=(lt_div_iff₀ n).2 (Nat.lt_floor_add_one ((500*r-k)*nJ k))
   --> u' : 500 * r - ↑k < (↑⌊(500 * r - ↑k) * ↑(nJ k)⌋₊ + 1) / ↑(nJ k)
   have hj:⌊(500*r-k)*nJ k⌋₊<nJ k:=(Nat.floor_lt q).2 (by nlinarith)
   generalize ⌊(500*r-k)*nJ k⌋₊=j at *
   --> j : ℕ;  l' : ↑j / ↑(nJ k) ≤ 500 * r - ↑k;  u' : 500 * r - ↑k < (↑j + 1) / ↑(nJ k);  hj : j < nJ k
   have L:gr k j≤r:=by unfold gr;/-> ⊢ (↑k + ↑j / ↑(nJ k)) / 500 ≤ r -/ linarith
   have U:r≤gr k (j+1):=by unfold gr;push_cast;/-> ⊢ r ≤ (↑k + (↑j + 1) / ↑(nJ k)) / 500 -/ linarith
   have L0:0≤gr k j:=by unfold gr;/-> ⊢ 0 ≤ (↑k + ↑j / ↑(nJ k)) / 500 -/ positivity
   have U0:=p.trans U
   --> U0 : 0 ≤ gr k (j + 1)
   refine (B t ht a ha k h j hj).trans (add_le_add (sum_le_sum fun i hi=>sum_le_sum fun n _=>?_) (mul_le_mul_of_nonneg_left ?_ z))
   --> i : ℕ;  hi : i ∈ range 40;  n : ℕ;  x✝ : n ∈ range 3
   --> ⊢ (if co t a i n = 0 then 0 else min (co t a i n * (gr k j ^ n * rexp (-gr k (j + 1) ^ 2 / va i))) (co t a i n * (gr k (j + 1) ^ n * rexp (-gr k j ^ 2 / va i)))) ≤ co t a i n * (r ^ n * rexp (-r ^ 2 / va i))
   · have:=(v i (mem_range.1 hi)).1
     --> this : 0 < va i
     split_ifs with z0
     --> z0 : co t a i n = 0  ⊢ 0 ≤ co t a i n * (r ^ n * rexp (-r ^ 2 / va i))
     · simp [z0]
     --> z0 : ¬co t a i n = 0
     --> ⊢ min (co t a i n * (gr k j ^ n * rexp (-gr k (j + 1) ^ 2 / va i))) (co t a i n * (gr k (j + 1) ^ n * rexp (-gr k j ^ 2 / va i))) ≤ co t a i n * (r ^ n * rexp (-r ^ 2 / va i))
     apply mm <;> gcongr
   --> ⊢ (if gr k (j + 1) < 123456789e-13 then 0 else 2e-5 / gr k (j + 1) ^ 2 - 1 / gr k j) ≤ 2e-5 / r ^ 2 - 1 / r
   · split_ifs with w
     --> w : gr k (j + 1) < 123456789e-13  ⊢ 0 ≤ 2e-5 / r ^ 2 - 1 / r
     · rcases p.eq_or_lt with e|e
       --> e : 0 = r
       · simp [←e]
       --> e : 0 < r
       rw [sub_nonneg,div_le_div_iff₀ e (by positivity)];/-> ⊢ 1 * r ^ 2 ≤ 2e-5 * r -/ nlinarith
     --> w : ¬gr k (j + 1) < 123456789e-13  ⊢ 2e-5 / gr k (j + 1) ^ 2 - 1 / gr k j ≤ 2e-5 / r ^ 2 - 1 / r
     · have g:=((J k h).2 j hj).resolve_left w
       --> g : 0 < gr k j
       have:=g.trans_le L
       --> this : 0 < r
       gcongr
 --> h : 100000 ≤ k
 · rw [min_eq_left h]
   --> ⊢ lo t a 100000 ≤ PP t a r
   have q:(100000:ℝ)≤k:=by exact_mod_cast h
   have q:200≤r:=by linarith
   refine (T t ht a ha).trans (add_le_add (sum_le_sum fun i hi=>sum_le_sum fun n hn=>mm (by positivity) ?_) (mul_le_mul_of_nonneg_left ?_ z))
   --> i : ℕ;  hi : i ∈ range 40;  n : ℕ;  hn : n ∈ range 3  ⊢ r ^ n * rexp (-r ^ 2 / va i) ≤ rexp (-200)
   · obtain ⟨v,w,-⟩:=v i (mem_range.1 hi)
     --> v : 0 < va i;  w : va i < 66
     have e:r^n≤exp r^2:=(pow_le_pow_right₀ (by linarith) (show n≤2 by simp at hn;omega)).trans (by gcongr;/-> ⊢ r ≤ rexp r -/ linarith [add_one_le_exp r])
     have:3*r≤r^2/va i:=by rw [le_div_iff₀ v];/-> ⊢ 3 * r * va i ≤ r ^ 2 -/ nlinarith
     grw [e];rw [sq (exp r),←exp_add,←exp_add,exp_le_exp,neg_div];/-> ⊢ r + r + -(r ^ 2 / va i) ≤ -200 -/ linarith
   --> ⊢ -5e-3 ≤ 2e-5 / r ^ 2 - 1 / r
   · have:1/r≤1/200:=by gcongr
     have:0≤0.00002/r^2:=by positivity
     linarith
lemma voro (F:Facts) (x:Space):lev≤∑b∈range 7,PP 0 b ‖x-pt (R b)‖-0.49888*(∑b∈range 7,|PP 1 b ‖x-pt (R b)‖|)^2:=by
 have C:=@cell F
 --> C : ∀ {t a : ℕ}, t < 4 → a < 7 → ∀ {r : ℝ}, 0 ≤ r → lo t a (ix r) ≤ PP t a r
 obtain ⟨-,-,-,-,-,E,-,D,L,-⟩:=F
 --> E : ∀ t < 4, ∀ a < 7, ∀ k < 100001, en t a k ≤ lo t a k ∧ en t a k ≤ en t a (k + 1)
 --> D : ∀ a < 7, ∀ b < 7, a = b ∨ (↑(dn a b) / 500) ^ 2 ≤ RR a b
 --> L : ∀ a < 7, ∀ k < 100001, lev ≤ ∑ b ∈ range 7, BB 0 a b k - 0.49888 * (∑ b ∈ range 7, max (-BB 1 a b k) (-BB 2 a b k)) ^ 2
 let r b:=‖x-pt (R b)‖
 obtain ⟨a,ha,m⟩:=exists_min_image (range 7) r (by simp)
 --> a : ℕ;  ha : a ∈ range 7;  m : ∀ x' ∈ range 7, r a ≤ r x'
 rw [mem_range] at ha
 --> ha : a < 7
 have il s:ix s<100001:=by unfold ix;/-> ⊢ min 100000 ⌊500 * s⌋₊ < 100001 -/ omega
 have B t (ht:t<4) b (hb:b∈range 7):BB t a b (ix (r a))≤PP t b (r b):=by
  have b7:=mem_range.1 hb
  --> b7 : b < 7
  refine le_trans ?_ (C ht b7 (norm_nonneg _))
  --> ⊢ BB t a b (ix (r a)) ≤ lo t b (ix (r b))
  unfold BB;split_ifs with e
  --> e : a = b  ⊢ lo t b (ix (r a)) ≤ lo t b (ix (r b))
  · subst e;/-> hb : a ∈ range 7;  b7 : a < 7  ⊢ lo t a (ix (r a)) ≤ lo t a (ix (r a)) -/ rfl
  --> e : ¬a = b  ⊢ en t b (min 100000 (max (ix (r a)) (dn a b - ix (r a) - 1))) ≤ lo t b (ix (r b))
  have mo i j (h:i≤j):j<100001→ en t b i≤en t b j:=by
   induction j,h using Nat.le_induction with
   --> ⊢ i < 100001 → en t b i ≤ en t b i
   | base=>simp
   --> ih : j < 100001 → en t b i ≤ en t b j  ⊢ j + 1 < 100001 → en t b i ≤ en t b (j + 1)
   | succ j _ ih=>exact fun h=>(ih (by omega)).trans (E t ht b b7 j (by omega)).2
  refine (mo _ (ix (r b)) ?_ (il _)).trans (E t ht b b7 _ (il _)).1
  --> ⊢ min 100000 (max (ix (r a)) (dn a b - ix (r a) - 1)) ≤ ix (r b)
  have u:⌊500*r a⌋₊≤⌊500*r b⌋₊:=Nat.floor_mono (by linarith [m b hb])
  have d:=(D a ha b b7).resolve_left e
  --> d : (↑(dn a b) / 500) ^ 2 ≤ RR a b
  rw [RR,←ptd] at d
  --> d : (↑(dn a b) / 500) ^ 2 ≤ ‖pt (R a) - pt (R b)‖ ^ 2
  have d:=le_of_sq_le_sq d (norm_nonneg _)
  --> d : ↑(dn a b) / 500 ≤ ‖pt (R a) - pt (R b)‖
  have tr:‖pt (R a)-pt (R b)‖≤r a+r b:=by simpa only [dist_eq_norm] using dist_triangle_left (pt (R a)) (pt (R b)) x
  have:dn a b<⌊500*r a⌋₊+⌊500*r b⌋₊+2:=by
   rw [←Nat.cast_lt (α:=ℝ)];push_cast;/-> ⊢ ↑(dn a b) < ↑⌊500 * r a⌋₊ + ↑⌊500 * r b⌋₊ + 2 -/ linarith [Nat.lt_floor_add_one (500*r a),Nat.lt_floor_add_one (500*r b)]
  unfold ix;/-> ⊢ min 100000 (max (min 100000 ⌊500 * r a⌋₊) (dn a b - min 100000 ⌊500 * r a⌋₊ - 1)) ≤ min 100000 ⌊500 * r b⌋₊ -/ omega
 refine (L a ha _ (il (r a))).trans (sub_le_sub (sum_le_sum (B 0 (by omega))) ?_)
 --> ⊢ … ≤ 0.49888 * (∑ b ∈ range 7, max (-BB 1 a b (ix (r a))) (-BB 2 a b (ix (r a)))) ^ 2
 gcongr with b hb
 --> b : ℕ;  hb : b ∈ range 7
 --> ⊢ |PP 1 b ‖x - pt (R b)‖| ≤ max (-BB 1 a b (ix (r a))) (-BB 2 a b (ix (r a)))
 have e:PP 2 b (r b)= -PP 1 b (r b):=by simp [PP,co,zz]
 exact abs_le'.2 ⟨le_max_of_le_right (by linarith [B 2 (by omega) b hb]),le_max_of_le_left (by linarith [B 1 (by omega) b hb])⟩
def UU (x:Space):=∑a∈range 7,∑j∈range 40,uu a j*N (va j) (pt (R a)) x
lemma pd (F:Facts) (x:X) (k) (hk:k<40):0≤(∑i,∑j,N (va k) (x j) (x i))-2*(∑i,∑a∈range 7,∑j∈range 40,dw k a j*N (va j) (pt (R a)) (x i))+DD k:=by
 have v:=half_pos (F.1 k hk).1
 --> v : 0 < va k / 2
 let s:=range 7×ˢrange 40
 let g (p:ℕ×ℕ) z:=dw k p.1 p.2*N (va p.2-va k/2) (pt (R p.1)) z
 have w p (h:p∈s) (n:¬dw k p.1 p.2=0):0<va p.2-va k/2:=by
  simp only [s,mem_product,mem_range] at h;/-> h : p.1 < 7 ∧ p.2 < 40 -/ exact sub_pos.2 ((F.2.1 k hk _ h.1 _ h.2).resolve_left n)
 have A:=hsum univ fun i _=>hsum univ fun j _=>ov v v (x i) (x j)
 --> A : Has (fun x_1 => ∑ i, ∑ i_1, N (va k / 2) (x i) x_1 * N (va k / 2) (x i_1) x_1) (∑ i, ∑ i_1, N (va k / 2 + va k / 2) (x i_1) (x i))
 have B i p (h:p∈s):Has (fun z=>N (va k/2) (x i) z*g p z) (dw k p.1 p.2*N (va p.2) (pt (R p.1)) (x i)):=by
  by_cases n:dw k p.1 p.2=0
  --> n : dw k p.1 p.2 = 0
  · simp [g,n,Has]
  --> n : ¬dw k p.1 p.2 = 0
  exact ((ov v (w p h n) (x i) (pt (R p.1))).mul (dw k p.1 p.2)).to (fun z=>by simp only [g];ring) (by simp)
 have C p (h:p∈s) q (l:q∈s):Has (fun z=>g p z*g q z) (dterm k p.1 p.2 q.1 q.2):=by
  unfold dterm;split_ifs with n
  --> n : dw k p.1 p.2 = 0 ∨ dw k q.1 q.2 = 0  ⊢ Has (fun z => g p z * g q z) 0
  · rcases n with n|n <;> simp [g,n,Has]
  --> n : ¬(dw k p.1 p.2 = 0 ∨ dw k q.1 q.2 = 0)
  --> ⊢ Has (fun z => g p z * g q z) (dw k p.1 p.2 * dw k q.1 q.2 * nn (va p.2 - va k / 2 + (va q.2 - va k / 2)) (RR p.1 q.1))
  rw [not_or] at n
  --> n : ¬dw k p.1 p.2 = 0 ∧ ¬dw k q.1 q.2 = 0
  exact ((ov (w p h n.1) (w q l n.2) (pt (R p.1)) (pt (R q.1))).mul (dw k p.1 p.2*dw k q.1 q.2)).to (fun z=>by simp only [g];ring) (by rw [N,ptd,RR])
 have H:=(A.sub ((hsum univ fun i _=>hsum s (B i)).mul 2)).add (hsum s fun p h=>hsum s (C p h))
 --> H : Has (fun x_1 => ∑ i, ∑ i_1, N (va k / 2) (x i) x_1 * N (va k / 2) (x i_1) x_1 - 2 * ∑ i, ∑ i_1 ∈ s, N (va k / 2) (x i) x_1 * g i_1 x_1 + ∑ i ∈ s, ∑ i_1 ∈ s, g i x_1 * g i_1 x_1) (∑ i, ∑ i_1, N (va k / 2 + va k / 2) (x i_1) (x i) - 2 * ∑ i, ∑ i_1 ∈ s, dw k i_1.1 i_1.2 * N (va i_1.2) (pt (R i_1.1)) (x i) + ∑ i ∈ s, ∑ i_1 ∈ s, dterm k i.1 i.2 i_1.1 i_1.2)
 refine le_of_le_of_eq (integral_nonneg fun z=>?_) (H.2.trans (by simp only [s,sum_product,add_halves,DD]))
 --> z : Space
 --> ⊢ 0 z ≤ ∑ i, ∑ i_1, N (va k / 2) (x i) z * N (va k / 2) (x i_1) z - 2 * ∑ i, ∑ i_1 ∈ s, N (va k / 2) (x i) z * g i_1 z + ∑ i ∈ s, ∑ i_1 ∈ s, g i z * g i_1 z
 simp only [←sum_mul_sum,Pi.zero_apply];/-> ⊢ 0 ≤ (∑ i, N (va k / 2) (x i) z) * ∑ i, N (va k / 2) (x i) z - 2 * ((∑ i, N (va k / 2) (x i) z) * ∑ j ∈ s, g j z) + (∑ j ∈ s, g j z) * ∑ j ∈ s, g j z -/ nlinarith [sq_nonneg (∑i,N (va k/2) (x i) z-∑p∈s,g p z)]
lemma rep (F:Facts) (x:X) (h:∀i j,i≠j→ x i≠x j):∑i,UU (x i)+(low-14*lev)≤(1/2)*∑i,∑j,1/‖x i-x j‖:=by
 have A i j:∑k∈range 40,cw k*N (va k) (x j) (x i)≤1/‖x i-x j‖+if i=j then ∑k∈range 40,cw k*nn (va k) 0 else 0:=by
  split_ifs with e
  --> e : i = j
  --> ⊢ ∑ k ∈ range 40, cw k * N (va k) (x j) (x i) ≤ 1 / ‖x i - x j‖ + ∑ k ∈ range 40, cw k * nn (va k) 0
  · simp [e,N]
  --> e : ¬i = j  ⊢ ∑ k ∈ range 40, cw k * N (va k) (x j) (x i) ≤ 1 / ‖x i - x j‖ + 0
  have p:=norm_pos_iff.2 (sub_ne_zero.2 (h i j e))
  --> p : 0 < ‖x i - x j‖
  have q:=(F.2.2.2.2.2.2.1 _ (by unfold ix;omega)).trans (cell F (t:=3) (a:=0) (by omega) (by omega) p.le)
  --> q : -1 ≤ PP 3 0 ‖x i - x j‖
  have e r:PP 3 0 r= -((∑k∈range 40,cw k*nn (va k) (r^2))*r):=by
   rw [sum_mul,←sum_neg_distrib];simp [PP,co,zz,nn,-sum_neg_distrib];sc;/-> x✝¹ : ℕ;  x✝ : x✝¹ ∈ range 40  ⊢ -cw x✝¹ / √(π * va x✝¹) ^ 3 * (r * rexp (-r ^ 2 / va x✝¹)) = -(cw x✝¹ * (rexp (-r ^ 2 / va x✝¹) / √(π * va x✝¹) ^ 3) * r) -/ ring
  rw [e] at q;rw [add_zero,le_div_iff₀ p];unfold N;/-> q : -1 ≤ -((∑ k ∈ range 40, cw k * nn (va k) (‖x i - x j‖ ^ 2)) * ‖x i - x j‖)  ⊢ (∑ k ∈ range 40, cw k * nn (va k) (‖x i - x j‖ ^ 2)) * ‖x i - x j‖ ≤ 1 -/ linarith
 have B:=sum_le_sum (s:=univ) fun i _=>sum_le_sum (s:=univ) fun j _=>A i j
 --> B : ∑ i, ∑ i_1, ∑ k ∈ range 40, cw k * N (va k) (x i_1) (x i) ≤ ∑ i, ∑ i_1, (1 / ‖x i - x i_1‖ + if i = i_1 then ∑ k ∈ range 40, cw k * nn (va k) 0 else 0)
 have C:=sum_nonneg (s:=range 40) fun k h=>mul_nonneg (F.1 k (mem_range.1 h)).2.2 (pd F x k (mem_range.1 h))
 --> C : 0 ≤ ∑ i ∈ range 40, cw i * (∑ i_1, ∑ j, N (va i) (x j) (x i_1) - 2 * ∑ i_1, ∑ a ∈ range 7, ∑ j ∈ range 40, dw i a j * N (va j) (pt (R a)) (x i_1) + DD i)
 have a:∑k∈range 40,cw k*∑i,∑j,N (va k) (x j) (x i)=∑i,∑j,∑k∈range 40,cw k*N (va k) (x j) (x i):=by
  simp only [mul_sum];rw [sum_comm];sc;/-> x✝¹ : Fin 14;  x✝ : x✝¹ ∈ univ  ⊢ ∑ x_1 ∈ range 40, ∑ i, cw x_1 * N (va x_1) (x i) (x x✝¹) = ∑ j, ∑ k ∈ range 40, cw k * N (va k) (x j) (x x✝¹) -/ rw [sum_comm]
 have b:∑k∈range 40,cw k*∑i,∑a∈range 7,∑j∈range 40,dw k a j*N (va j) (pt (R a)) (x i)=∑i,UU (x i):=by
  simp only [mul_sum,UU,uu,sum_mul,mul_assoc];rw [sum_comm];sc;rw [sum_comm];/-> x✝¹ : Fin 14;  x✝ : x✝¹ ∈ univ  ⊢ ∑ y ∈ range 7, ∑ x_1 ∈ range 40, ∑ i ∈ range 40, cw x_1 * (dw x_1 y i * N (va i) (pt (R y)) (x x✝¹)) = ∑ x_1 ∈ range 7, ∑ j ∈ range 40, ∑ x_2 ∈ range 40, cw x_2 * (dw x_2 x_1 j * N (va j) (pt (R x_1)) (x x✝¹)) -/ exact sum_congr rfl fun _ _=>sum_comm
 simp only [mul_add,mul_sub,sum_add_distrib,sum_sub_distrib,mul_left_comm (cw _) 2,←mul_sum,a,b] at C
 --> C : 0 ≤ ∑ i, ∑ j, ∑ k ∈ range 40, cw k * N (va k) (x j) (x i) - 2 * ∑ i, UU (x i) + ∑ x ∈ range 40, cw x * DD x
 simp only [sum_add_distrib,sum_ite_eq,mem_univ,if_true,sum_const,card_univ,Fintype.card_fin,nsmul_eq_mul] at B
 --> B : … ≤ ∑ x_1, ∑ x_2, 1 / ‖x x_1 - x x_2‖ + ↑14 * ∑ k ∈ range 40, cw k * nn (va k) 0
 simp only [low,mul_add,sum_add_distrib,mul_left_comm (cw _) 7,←mul_sum,←mul_div_assoc,←sum_div]
 --> ⊢ ∑ i, UU (x i) + (14 * lev - (7 * ∑ i ∈ range 40, cw i * nn (va i) 0 + (∑ i ∈ range 40, cw i * DD i) / 2) - 14 * lev) ≤ 1 / 2 * ∑ i, ∑ j, 1 / ‖x i - x j‖
 push_cast at B;/-> B : … ≤ ∑ x_1, ∑ x_2, 1 / ‖x x_1 - x x_2‖ + 14 * ∑ k ∈ range 40, cw k * nn (va k) 0 -/ linarith
def AA (x:Space):Space:=∑a∈range 7,(∑j∈range 40,pf a j*exp (-‖x-pt (R a)‖^2/va j))•(x-pt (R a))
def Ad (k:Fin 3) (x:Space):=∑a∈range 7,∑j∈range 40,pf a j*exp (-‖x-pt (R a)‖^2/va j)*(1-2*(x-pt (R a)) k^2/va j)
lemma dA (i k):Dv (ev i k) (fun x=>AA (x i) k) (fun x=>Ad k (x i)):=by
 intro x
 --> x : X
 --> ⊢ HasDerivAt (fun t => (fun x => (AA (x i)).ofLp k) (x + t • ev i k)) ((fun x => Ad k (x i)) x) 0
 simp only [AA,Ad,WithLp.ofLp_sum,Finset.sum_apply,PiLp.smul_apply,smul_eq_mul,sum_mul,Pi.add_apply,Pi.smul_apply,ev,Pi.single_eq_same]
 --> ⊢ HasDerivAt (fun t => ∑ c ∈ range 7, ∑ i_1 ∈ range 40, pf c i_1 * rexp (-‖x i + t • EuclideanSpace.single k 1 - pt (R c)‖ ^ 2 / va i_1) * (x i + t • EuclideanSpace.single k 1 - pt (R c)).ofLp k) (∑ x_1 ∈ range 7, ∑ x_2 ∈ range 40, pf x_1 x_2 * rexp (-‖x i - pt (R x_1)‖ ^ 2 / va x_2) * (1 - 2 * (x i - pt (R x_1)).ofLp k ^ 2 / va x_2)) 0
 refine .fun_sum fun a _=>.fun_sum fun j _=>?_
 --> a : ℕ;  x✝¹ : a ∈ range 7;  j : ℕ;  x✝ : j ∈ range 40
 --> ⊢ HasDerivAt (fun t => pf a j * rexp (-‖x i + t • EuclideanSpace.single k 1 - pt (R a)‖ ^ 2 / va j) * (x i + t • EuclideanSpace.single k 1 - pt (R a)).ofLp k) (pf a j * rexp (-‖x i - pt (R a)‖ ^ 2 / va j) * (1 - 2 * (x i - pt (R a)).ofLp k ^ 2 / va j)) 0
 have l:=(((hasDerivAt_id' (0:ℝ)).smul_const (EuclideanSpace.single k (1:ℝ))).const_add (x i)).sub_const (pt (R a))
 --> l : HasDerivAt (fun x_1 => x i + x_1 • EuclideanSpace.single k 1 - pt (R a)) (1 • EuclideanSpace.single k 1) 0
 refine (((l.norm_sq.fun_neg.div_const (va j)).exp.const_mul (pf a j)).mul ((EuclideanSpace.proj (𝕜:=ℝ) k).hasFDerivAt.comp_hasDerivAt (0:ℝ) l)).congr_deriv ?_
 simp [EuclideanSpace.inner_single_right];/-> ⊢ pf a j * (rexp (-‖x i - pt (R a)‖ ^ 2 / va j) * (-(2 * ((x i).ofLp k - (pt (R a)).ofLp k)) / va j)) * ((x i).ofLp k - (pt (R a)).ofLp k) + … = pf a j * rexp (-‖x i - pt (R a)‖ ^ 2 / va j) * (1 - 2 * ((x i).ofLp k - (pt (R a)).ofLp k) ^ 2 / va j) -/ ring
lemma one (F:Facts) (x:Space):lev≤0.49888*∑k,(Ad k x-AA x k^2)+UU x+0.00002*∑a∈range 7,Z a*(1/‖x-pt (R a)‖^2)-∑a∈range 7,Z a/‖x-pt (R a)‖:=by
 have a:‖AA x‖≤∑b∈range 7,|PP 1 b ‖x-pt (R b)‖|:=by
  refine norm_sum_le_of_le _ fun b _=>le_of_eq ?_
  --> b : ℕ;  x✝ : b ∈ range 7
  --> ⊢ ‖(∑ j ∈ range 40, pf b j * rexp (-‖x - pt (R b)‖ ^ 2 / va j)) • (x - pt (R b))‖ = |PP 1 b ‖x - pt (R b)‖|
  have e r:PP 1 b r=(∑j∈range 40,pf b j*exp (-r^2/va j))*r:=by simp [PP,co,zz,sum_mul];sc;/-> x✝ : x✝¹ ∈ range 40  ⊢ pf b x✝¹ * (r * rexp (-r ^ 2 / va x✝¹)) = pf b x✝¹ * rexp (-r ^ 2 / va x✝¹) * r -/ ring
  rw [e,abs_mul,norm_smul,abs_norm];/-> ⊢ ‖∑ j ∈ range 40, …‖ * ‖x - pt (R b)‖ = |∑ j ∈ range 40, pf b j * rexp (-‖x - pt (R b)‖ ^ 2 / va j)| * ‖x - pt (R b)‖ -/ rfl
 have b:∑b∈range 7,PP 0 b ‖x-pt (R b)‖=0.49888*∑k,Ad k x+UU x+0.00002*∑a∈range 7,Z a*(1/‖x-pt (R a)‖^2)-∑a∈range 7,Z a/‖x-pt (R a)‖:=by
  simp only [Fin.sum_univ_three,Ad,UU,←sum_add_distrib,mul_sum,←sum_sub_distrib]
  sc;rw [PP,add_sub_assoc];congr 1
  --> x✝¹ : ℕ;  x✝ : x✝¹ ∈ range 7  ⊢ (long)
  · sc;simp [sum_range_succ,co,N,nn,nsq,Fin.sum_univ_three];/-> x✝² : x✝³ ∈ range 7;  x✝ : x✝¹ ∈ range 40  ⊢ (long) -/ ring
  --> x✝¹ : ℕ;  x✝ : x✝¹ ∈ range 7
  --> ⊢ zz 0 x✝¹ * (2e-5 / ‖x - pt (R x✝¹)‖ ^ 2 - 1 / ‖x - pt (R x✝¹)‖) = 2e-5 * (Z x✝¹ * (1 / ‖x - pt (R x✝¹)‖ ^ 2)) - Z x✝¹ / ‖x - pt (R x✝¹)‖
  · simp only [zz,if_true];/-> ⊢ Z x✝¹ * … = … -/ ring
 rw [sum_sub_distrib,←nsq]
 --> ⊢ lev ≤ 0.49888 * (∑ x_1, Ad x_1 x - ‖AA x‖ ^ 2) + UU x + … - ∑ a ∈ range 7, Z a / ‖x - pt (R a)‖
 linarith [voro F x,pow_le_pow_left₀ (norm_nonneg _) a 2]
lemma lower (F:Facts) {f} (S:Mo.IsState f):low+nr≤Mo.energy f:=by
 have ae:∀ᵐ x:X,∀i j,i≠j→ x i≠x j:=by
  simp only [ae_all_iff];intro i j h
  --> i j : Fin 14;  h : i ≠ j  ⊢ ∀ᵐ (a : X), a i ≠ a j
  let L:X→ₗ[ℝ]Space:=(LinearMap.proj i:X→ₗ[ℝ]Space)-(LinearMap.proj j:X→ₗ[ℝ]Space)
  have:=Measure.addHaar_submodule volume L.ker (fun e=>by
   --> e : L.ker = ⊤  ⊢ False
   have:ev j 0∈L.ker:=by rw [e];/-> ⊢ ev j 0 ∈ ⊤ -/ trivial
   simp [L,ev,h] at this)
  --> this : volume ↑L.ker = 0
  exact (measure_eq_zero_iff_ae_notMem.1 this).mono fun x h=>by simpa [L,sub_eq_zero] using h
 have ca i k:Continuous fun x:X=>AA (x i) k:=by unfold AA;/-> ⊢ Continuous fun x => (∑ a ∈ range 7, (∑ j ∈ range 40, pf a j * rexp (-‖x i - pt (R a)‖ ^ 2 / va j)) • (x i - pt (R a))).ofLp k -/ fun_prop
 have cb i k:Continuous fun x:X=>Ad k (x i):=by unfold Ad;/-> ⊢ Continuous fun x => ∑ a ∈ range 7, ∑ j ∈ range 40, pf a j * rexp (-‖x i - pt (R a)‖ ^ 2 / va j) * (1 - 2 * (x i - pt (R a)).ofLp k ^ 2 / va j) -/ fun_prop
 have h i a:=hardy S i (y:=fun x=>x i-pt (R a)) (by fun_prop) (by intros;simp [ev];/-> i : Fin 14;  a : ℕ;  x✝ : X;  k✝ : Fin 3;  t✝ : ℝ  ⊢ x✝ i + t✝ • EuclideanSpace.single k✝ 1 - pt (R a) = x✝ i - pt (R a) + t✝ • EuclideanSpace.single k✝ 1 -/ abel)
 --> h : ∀ (i : Fin 14) (a : ℕ), Integrable (fun x => 1 / ‖x i - pt (R a)‖ ^ 2 * f x ^ 2) volume ∧ ∫ (x : X), 1 / ‖x i - pt (R a)‖ ^ 2 * f x ^ 2 ≤ 4 * ∫ (x : X), KK f i x
 have A:=hsum univ fun i _=>((hsum univ fun k _=>⟨ic S ((cb i k).fun_sub ((ca i k).fun_pow 2)),rfl⟩).mul 0.49888).add ((hsum (range 7) fun a _=>Has.mul ⟨(h i a).1,rfl⟩ (Z a)).mul 0.00002)
 --> A : Has (fun x => ∑ i, (0.49888 * ∑ i_1, (Ad i_1 (x i) - (AA (x i)).ofLp i_1 ^ 2) * f x ^ 2 + 2e-5 * ∑ i_1 ∈ range 7, Z i_1 * (1 / ‖x i - pt (R i_1)‖ ^ 2 * f x ^ 2))) (∑ i, ((0.49888 * ∑ i_1, ∫ (x : X), (Ad i_1 (x i) - (AA (x i)).ofLp i_1 ^ 2) * f x ^ 2) + 2e-5 * ∑ i_1 ∈ range 7, Z i_1 * ∫ (x : X), 1 / ‖x i - pt (R i_1)‖ ^ 2 * f x ^ 2))
 have n:Has (fun x=>f x^2) 1:=⟨integrable_of_integral_eq_one S.2.2.2,S.2.2.2⟩
 have B:=A.add ⟨iV S,rfl⟩
 --> B : Has (fun x => ∑ i, (0.49888 * ∑ i_1, (Ad i_1 (x i) - (AA (x i)).ofLp i_1 ^ 2) * f x ^ 2 + 2e-5 * ∑ i_1 ∈ range 7, Z i_1 * (1 / ‖x i - pt (R i_1)‖ ^ 2 * f x ^ 2)) + Mo.potential x * f x ^ 2) (∑ i, ((0.49888 * ∑ i_1, ∫ (x : X), (Ad i_1 (x i) - (AA (x i)).ofLp i_1 ^ 2) * f x ^ 2) + 2e-5 * ∑ i_1 ∈ range 7, Z i_1 * ∫ (x : X), 1 / ‖x i - pt (R i_1)‖ ^ 2 * f x ^ 2) + ∫ (x : X), Mo.potential x * f x ^ 2)
 have q:=integral_mono_ae (n.mul (low+nr)).1 B.1 (ae.mono fun x hx=>by
  --> x : X;  hx : ∀ (i j : Fin 14), i ≠ j → x i ≠ x j
  --> ⊢ (fun x => (low + nr) * f x ^ 2) x ≤ (fun x => ∑ i, (0.49888 * ∑ i_1, (Ad i_1 (x i) - (AA (x i)).ofLp i_1 ^ 2) * f x ^ 2 + 2e-5 * ∑ i_1 ∈ range 7, Z i_1 * (1 / ‖x i - pt (R i_1)‖ ^ 2 * f x ^ 2)) + Mo.potential x * f x ^ 2) x
  simp only [←mul_assoc,←sum_mul,←add_mul]
  --> ⊢ (low + nr) * f x ^ 2 ≤ (∑ i, (0.49888 * ∑ i_1, … + 2e-5 * ∑ i_1 ∈ range 7, Z i_1 * (1 / ‖x i - pt (R i_1)‖ ^ 2)) + Mo.potential x) * f x ^ 2
  gcongr ?_*_
  --> ⊢ low + nr ≤ … + Mo.potential x
  have a:=sum_le_sum (s:=univ) fun i _=>one F (x i)
  --> a : ∑ i, lev ≤ ∑ i, (0.49888 * ∑ k, (Ad k (x i) - (AA (x i)).ofLp k ^ 2) + UU (x i) + 2e-5 * ∑ a ∈ range 7, Z a * (1 / ‖x i - pt (R a)‖ ^ 2) - ∑ a ∈ range 7, Z a / ‖x i - pt (R a)‖)
  have b:=rep F x hx
  --> b : ∑ i, UU (x i) + (low - 14 * lev) ≤ 1 / 2 * ∑ i, ∑ j, 1 / ‖x i - x j‖
  simp only [pot,sum_add_distrib,sum_sub_distrib,←mul_sum,sum_const,card_univ,Fintype.card_fin,nsmul_eq_mul,Nat.cast_ofNat] at a ⊢
  --> a : 14 * lev ≤ 0.49888 * (∑ x_1, ∑ x_2, Ad x_2 (x x_1) - ∑ x_1, ∑ x_2, (AA (x x_1)).ofLp x_2 ^ 2) + ∑ x_1, UU (x x_1) + 2e-5 * ∑ i, … - ∑ x_1, ∑ a ∈ range 7, Z a / ‖x x_1 - pt (R a)‖
  --> ⊢ low + nr ≤ 0.49888 * (∑ x_1, ∑ x_2, Ad x_2 (x x_1) - ∑ x_1, ∑ x_2, (AA (x x_1)).ofLp x_2 ^ 2) + 2e-5 * ∑ i, … + (1 / 2 * ∑ i, ∑ j, 1 / ‖x i - x j‖ - ∑ x_1, ∑ a ∈ range 7, Z a / ‖x x_1 - pt (R a)‖ + nr)
  linarith)
 --> q : ∫ (x : Fin 14 → Space), (low + nr) * f x ^ 2 ≤ ∫ (x : Fin 14 → Space), ∑ i, (0.49888 * ∑ i_1, (Ad i_1 (x i) - (AA (x i)).ofLp i_1 ^ 2) * f x ^ 2 + 2e-5 * ∑ i_1 ∈ range 7, Z i_1 * (1 / ‖x i - pt (R i_1)‖ ^ 2 * f x ^ 2)) + Mo.potential x * f x ^ 2
 rw [B.2,(n.mul _).2,mul_one] at q
 --> q : low + nr ≤ ∑ i, ((0.49888 * ∑ i_1, ∫ (x : X), …) + 2e-5 * ∑ i_1 ∈ range 7, Z i_1 * ∫ (x : X), 1 / ‖x i - pt (R i_1)‖ ^ 2 * f x ^ 2) + ∫ (x : X), Mo.potential x * f x ^ 2
 simp only [Particles.energy,kin]
 --> ⊢ low + nr ≤ ∫ (x : Fin 14 → Space), 1 / 2 * ∑ i, KK f i x + Mo.potential x * f x ^ 2
 rw [(((hsum univ fun i _=>⟨iK S i,rfl⟩).mul (1/2)).add ⟨iV S,rfl⟩).2,mul_sum]
 --> ⊢ low + nr ≤ (∑ i, 1 / 2 * ∫ (x : X), KK f i x) + ∫ (x : X), Mo.potential x * f x ^ 2
 refine q.trans (add_le_add (sum_le_sum fun i _=>?_) le_rfl)
 --> i : Fin 14;  x✝ : i ∈ univ
 --> ⊢ (0.49888 * ∑ i_1, ∫ (x : X), (Ad i_1 (x i) - (AA (x i)).ofLp i_1 ^ 2) * f x ^ 2) + 2e-5 * ∑ i_1 ∈ range 7, Z i_1 * ∫ (x : X), 1 / ‖x i - pt (R i_1)‖ ^ 2 * f x ^ 2 ≤ 1 / 2 * ∫ (x : X), KK f i x
 have a:=sum_le_sum (s:=univ) fun k _=>fld S (ca i k) (cb i k) (dA i k)
 --> a : ∑ i_1, ∫ (x : X), (Ad i_1 (x i) - (AA (x i)).ofLp i_1 ^ 2) * f x ^ 2 ≤ ∑ i_1, ∫ (x : X), (fderiv ℝ f x) (ev i i_1) ^ 2
 have e:∫x,KK f i x=_:=integral_finset_sum univ fun k _=>idd S (ev i k)
 --> e : ∫ (x : X), KK f i x = ∑ i_1, ∫ (a : X), (fderiv ℝ f a) (ev i i_1) ^ 2
 have b:=sum_le_sum (s:=range 7) fun a _=>mul_le_mul_of_nonneg_left (h i a).2 (Zp a)
 --> b : ∑ i_1 ∈ range 7, Z i_1 * ∫ (x : X), 1 / ‖x i - pt (R i_1)‖ ^ 2 * f x ^ 2 ≤ ∑ i_1 ∈ range 7, Z i_1 * (4 * ∫ (x : X), KK f i x)
 rw [←sum_mul,show ∑a∈range 7,Z a=14 by norm_num [sum_range_succ,Z]] at b
 --> b : ∑ i_1 ∈ range 7, Z i_1 * ∫ (x : X), 1 / ‖x i - pt (R i_1)‖ ^ 2 * f x ^ 2 ≤ 14 * (4 * ∫ (x : X), KK f i x)
 linarith
lemma subs (v d:ℝ) (s:Set ℝ) (m:MeasurableSet s) (hv:0≤v) (hs:∀t,t∈s↔0<t∧v*t^2<1) (I:IntegrableOn (fun t=>exp (-d*t^2)) s):IntegrableOn (fun w=>π*nn (v+w) d) (Set.Ioi 0) ∧ ∫w in Set.Ioi 0,π*nn (v+w) d=2/√π*∫t in s,exp (-d*t^2):=by
 have p t h:=((hs t).1 h).1
 --> p : ∀ t ∈ s, 0 < t
 have im:(fun t=>1/t^2-v)''s=Set.Ioi 0:=by
  ext w;constructor
  --> w : ℝ  ⊢ w ∈ (fun t => 1 / t ^ 2 - v) '' s → w ∈ Set.Ioi 0
  · rintro ⟨t,h,rfl⟩;/-> t : ℝ;  h : t ∈ s  ⊢ (fun t => 1 / t ^ 2 - v) t ∈ Set.Ioi 0 -/ exact sub_pos.2 ((lt_div_iff₀ (pow_pos (p t h) 2)).2 ((hs t).1 h).2)
  --> w : ℝ  ⊢ w ∈ Set.Ioi 0 → w ∈ (fun t => 1 / t ^ 2 - v) '' s
  · intro (h:0<w)
    --> h : 0 < w
    have e:=sq_sqrt (show 0≤1/(v+w) by positivity)
    --> e : √(1 / (v + w)) ^ 2 = 1 / (v + w)
    exact ⟨√(1/(v+w)),(hs _).2 ⟨by positivity,by rw [e];field_simp;linarith⟩,by simp only [e];/-> ⊢ 1 / (1 / (v + w)) - v = w -/ simp⟩
 have D t (h:t∈s):HasDerivWithinAt (fun t=>1/t^2-v) (-(2/t^3)) s t:=by
  have:=p t h
  --> this : 0 < t
  exact ((((hasDerivAt_const t (1:ℝ)).div (hasDerivAt_pow 2 t) (by positivity)).sub_const v).congr_deriv (by simp;field_simp)).hasDerivWithinAt
 have J:s.InjOn fun t=>1/t^2-v:=fun a h b k e=>(sq_eq_sq₀ (p a h).le (p b k).le).1 (by simpa using e)
 have E:s.EqOn (fun t=>|-(2/t^3)|•(π*nn (v+(1/t^2-v)) d)) (fun t=>2/√π*exp (-d*t^2)):=fun t h=>by
  --> t : ℝ;  h : t ∈ s
  --> ⊢ (fun t => |(-(2 / t ^ 3))| • (π * nn (v + (1 / t ^ 2 - v)) d)) t = (fun t => 2 / √π * rexp (-d * t ^ 2)) t
  have:=p t h
  --> this : 0 < t
  simp only [add_sub_cancel,nn,abs_neg,smul_eq_mul,one_div,div_inv_eq_mul]
  --> ⊢ |2 / t ^ 3| * (π * (rexp (-d * t ^ 2) / √(π * (t ^ 2)⁻¹) ^ 3)) = 2 / √π * rexp (-d * t ^ 2)
  rw [abs_of_pos (by positivity),sqrt_mul pi_pos.le,sqrt_inv,sqrt_sq this.le];field_simp;/-> ⊢ π = √π ^ 2 -/ rw [sq_sqrt pi_pos.le]
 rw [←im,integrableOn_image_iff_integrableOn_abs_deriv_smul m D J,integral_image_eq_integral_abs_deriv_smul m D J,setIntegral_congr_fun m E,integrableOn_congr_fun E m]
 --> ⊢ IntegrableOn (fun t => 2 / √π * rexp (-d * t ^ 2)) s volume ∧ ∫ (x : ℝ) in s, 2 / √π * rexp (-d * x ^ 2) ∂volume = …
 exact ⟨I.const_mul _,integral_const_mul _ _⟩
lemma cou {α:Type} [MeasureSpace α] [SFinite (volume:Measure α)] {F r:α→ℝ} {v d:ℝ} (hv:0<v) (mF:Measurable F) (mr:Measurable r) (p:∀x,0≤F x) (n:∀ᵐ x,0<r x) (H:∀w,0<w→ Has (fun x=>F x*nn w (r x^2)) (nn (v+w) d)):Has (fun x=>F x/r x) (cb v d):=by
 have sv:=sqrt_pos.2 hv
 --> sv : 0 < √v
 have A:=subs v d (Set.Ioo 0 (1/√v)) measurableSet_Ioo hv.le (fun t=>and_congr_right fun h=>by
  --> t : ℝ;  h : 0 < t  ⊢ t < 1 / √v ↔ v * t ^ 2 < 1
  rw [lt_div_iff₀ sv,←sq_lt_one_iff₀ (by positivity),mul_pow,sq_sqrt hv.le,mul_comm]) ((Continuous.integrableOn_Icc (by fun_prop)).mono_set Set.Ioo_subset_Icc_self)
 --> A : IntegrableOn (fun w => π * nn (v + w) d) (Set.Ioi 0) volume ∧ ∫ (w : ℝ) in Set.Ioi 0, π * nn (v + w) d = 2 / √π * ∫ (t : ℝ) in Set.Ioo 0 (1 / √v), rexp (-d * t ^ 2)
 have T:=ton (F:=fun z:ℝ×α=>F z.2*(π*nn z.1 (r z.2^2))) (by unfold nn;fun_prop) (fun z=>mul_nonneg (p _) (by unfold nn;positivity)) ((ae_restrict_mem measurableSet_Ioi).mono fun w h=>((H w h).mul π).to (fun x=>by ring) rfl) A.1
 --> T : Integrable (fun z => F z.2 * (π * nn z.1 (r z.2 ^ 2))) ((volume.restrict (Set.Ioi 0)).prod volume) ∧ ∫ (x : ℝ × α), F x.2 * (π * nn x.1 (r x.2 ^ 2)) ∂(volume.restrict (Set.Ioi 0)).prod volume = ∫ (x : ℝ) in Set.Ioi 0, π * nn (v + x) d ∂volume
 have E:(fun x=>∫w in Set.Ioi 0,F x*(π*nn w (r x^2)))=ᵐ[volume] fun x=>F x/r x:=n.mono fun x h=>by
  --> x : α;  h : 0 < r x
  --> ⊢ (fun x => ∫ (w : ℝ) in Set.Ioi 0, F x * (π * nn w (r x ^ 2))) x = (fun x => F x / r x) x
  have B:=(subs 0 (r x^2) (Set.Ioi 0) measurableSet_Ioi le_rfl (by simp) (integrable_exp_neg_mul_sq (by positivity)).integrableOn).2
  --> B : ∫ (w : ℝ) in Set.Ioi 0, π * nn (0 + w) (r x ^ 2) = 2 / √π * ∫ (t : ℝ) in Set.Ioi 0, rexp (-r x ^ 2 * t ^ 2)
  simp only [zero_add] at B ⊢
  --> B : ∫ (w : ℝ) in Set.Ioi 0, π * nn w (r x ^ 2) = 2 / √π * ∫ (t : ℝ) in Set.Ioi 0, rexp (-r x ^ 2 * t ^ 2)
  --> ⊢ ∫ (w : ℝ) in Set.Ioi 0, F x * (π * nn w (r x ^ 2)) = F x / r x
  rw [integral_const_mul,B,integral_gaussian_Ioi,sqrt_div pi_pos.le,sqrt_sq h.le];/-> ⊢ F x * (2 / √π * (√π / r x / 2)) = F x / r x -/ field_simp
 refine ⟨T.1.integral_prod_right.congr E,?_⟩
 --> ⊢ ∫ (x : α), (fun x => F x / r x) x = cb v d
 rw [←integral_congr_ae E,←integral_prod_symm _ T.1,T.2,A.2,cb,←integral_Ioc_eq_integral_Ioo,←intervalIntegral.integral_of_le (by positivity)]
 --> ⊢ 2 / √π * ∫ (x : ℝ) in 0..1 / √v, rexp (-d * x ^ 2) = 2 / √π * (boys 0 (d / v) / √v)
 congr 1
 --> ⊢ ∫ (x : ℝ) in 0..1 / √v, rexp (-d * x ^ 2) = boys 0 (d / v) / √v
 have e:=intervalIntegral.integral_comp_div (a:=0) (b:=1) (fun t=>exp (-d*t^2)) sv.ne'
 --> e : ∫ (x : ℝ) in 0..1, rexp (-d * (x / √v) ^ 2) = √v • ∫ (x : ℝ) in 0 / √v..1 / √v, rexp (-d * x ^ 2)
 simp only [zero_div,smul_eq_mul,div_pow,sq_sqrt hv.le] at e
 --> e : ∫ (x : ℝ) in 0..1, rexp (-d * (x ^ 2 / v)) = √v * ∫ (x : ℝ) in 0..1 / √v, rexp (-d * x ^ 2)
 rw [eq_div_iff sv.ne',mul_comm,←e,boys];congr 1;ext t;/-> t : ℝ  ⊢ rexp (-d * (t ^ 2 / v)) = t ^ (2 * 0) * rexp (-(d / v) * t ^ 2) -/ ring_nf
@[fun_prop] lemma Nm (v A):Measurable (N v A):=by unfold N nn;/-> ⊢ Measurable fun x => rexp (-‖x - A‖ ^ 2 / v) / √(π * v) ^ 3 -/ fun_prop
lemma cou1 {v} (h:0<v) (A B):Has (fun x=>N v A x/‖x-B‖) (cb v (‖A-B‖^2)):=
 cou h (Nm _ _) (by fun_prop) (Np _ _) ((Measure.ae_ne volume B).mono fun _ h=>norm_pos_iff.2 (sub_ne_zero.2 h)) fun _ k=>ov h k A B
lemma cou2 {v u} (h:0<v) (k:0<u) (A B):Has (fun x:Space×Space=>N v A x.1*N u B x.2/‖x.1-x.2‖) (cb (v+u) (‖A-B‖^2)):=by
 refine cou (add_pos h k) (by fun_prop) (by fun_prop) (fun _=>mul_nonneg (Np ..) (Np ..)) ?_ fun w l=>?_
 --> ⊢ ∀ᵐ (x : Space × Space), 0 < ‖x.1 - x.2‖
 · exact (Measure.ae_prod_iff_ae_ae (measurableSet_lt (by fun_prop) (by fun_prop))).2 (.of_forall fun x=>(Measure.ae_ne volume x).mono fun _ h=>norm_pos_iff.2 (sub_ne_zero.2 h.symm))
 --> w : ℝ;  l : 0 < w
 --> ⊢ Has (fun x => N v A x.1 * N u B x.2 * nn w (‖x.1 - x.2‖ ^ 2)) (nn (v + u + w) (‖A - B‖ ^ 2))
 have O:=ov h (add_pos k l) A B
 --> O : Has (fun x => N v A x * N (u + w) B x) (N (v + (u + w)) B A)
 have T:=ton (F:=fun x:Space×Space=>N v A x.1*N u B x.2*N w x.2 x.1) (by unfold N nn;fun_prop) (fun _=>by unfold N nn;positivity) (.of_forall fun x=>((ov k l B x).mul (N v A x)).to (fun y=>by rw [Ns w];ring) (by rw [Ns (u+w)])) O.1
 --> T : Integrable (fun x => N v A x.1 * N u B x.2 * N w x.2 x.1) (volume.prod volume) ∧ ∫ (x : Space × Space), N v A x.1 * N u B x.2 * N w x.2 x.1 ∂volume.prod volume = ∫ (x : Space), N v A x * N (u + w) B x ∂volume
 rw [O.2,←add_assoc] at T;/-> T : … ∧ … = N (v + u + w) B A -/ exact T
def bs (p:ℕ):=N (bv p) (pt (bc p))
def orb (c:ℕ→ℝ) (x:Space):=∑p∈range 56,c p*bs p x
def ph (i:Fin 14):=orb (CC i)
def dp (k:Fin 3) (i:Fin 14) (x:Space):=∑p∈range 56,CC i p*(-2/bv p*(x k-bc p k)*bs p x)
section
variable (F:Facts)
include F
lemma bp {p} (h:p∈range 56):0<bv p:=F.2.2.2.2.2.2.2.2.2.1 p (mem_range.1 h)
lemma pvp {p q} (h:p∈range 56) (k:q∈range 56):0<pv p q:=by have:=bp F h;have:=bp F k;unfold pv;/-> this✝ : 0 < bv p;  this : 0 < bv q  ⊢ 0 < bv p * bv q / (bv p + bv q) -/ positivity
lemma bb {p q} (h:p∈range 56) (k:q∈range 56) (x):bs p x*bs q x=SS p q*N (pv p q) (pt (pc p q)) x:=by
 rw [SS,←ptd];/-> ⊢ bs p x * bs q x = nn (bv p + bv q) (‖pt (bc p) - pt (bc q)‖ ^ 2) * N (pv p q) (pt (pc p q)) x -/ exact NN (bp F h) (bp F k) _ _ x
lemma oo (c d x):orb c x*orb d x=∑p∈range 56,∑q∈range 56,c p*d q*SS p q*N (pv p q) (pt (pc p q)) x:=by
 rw [orb,orb,sum_mul_sum];refine sum_congr rfl fun p h=>sum_congr rfl fun q k=>?_
 --> p : ℕ;  h : p ∈ range 56;  q : ℕ;  k : q ∈ range 56
 --> ⊢ c p * bs p x * (d q * bs q x) = c p * d q * SS p q * N (pv p q) (pt (pc p q)) x
 linear_combination c p*d q*bb F h k x
lemma og (k i j):Has (fun x=>orb (gs k i) x*orb (gs k j) x) (gg k i j):=by
 simp only [oo F]
 --> ⊢ Has (fun x => ∑ p ∈ range 56, ∑ q ∈ range 56, gs k i p * gs k j q * SS p q * N (pv p q) (pt (pc p q)) x) (gg k i j)
 exact hsum _ fun p h=>hsum _ fun q k=>((N1 (pvp F h k) _).mul _).to (fun _=>rfl) (mul_one _)
lemma orth (i j:Fin 14) (s:i.val<7↔j.val<7):Has (fun x=>ph i x*ph j x) (if i=j then 1 else 0):=by
 have P:=F.2.2.2.2.2.2.2.2.2.2.1
 --> P : ∀ k < 8, ∀ i < 7, 0 < gg k i i
 have sy k i j:gg k i j=gg k j i:=by rw [←(og F k i j).2,←(og F k j i).2];/-> ⊢ ∫ (x : Space), (fun x => orb (gs k i) x * orb (gs k j) x) x = ∫ (x : Space), (fun x => orb (gs k j) x * orb (gs k i) x) x -/ simp only [mul_comm]
 let c k i:=if i<k+1 then 0 else gg k i k/gg k k k
 have st k i x:orb (gs (k+1) i) x=orb (gs k i) x-c k i*orb (gs k k) x:=by
  rw [orb,orb,orb,mul_sum,←sum_sub_distrib];sc
  --> x✝ : x✝¹ ∈ range 56
  --> ⊢ gs (k + 1) i x✝¹ * bs x✝¹ x = gs k i x✝¹ * bs x✝¹ x - c k i * (gs k k x✝¹ * bs x✝¹ x)
  rw [gs];simp only [c,gg,Nat.add_one_ne_zero,if_false,Nat.add_sub_cancel];/-> ⊢ (if i < k + 1 then gs k i x✝¹ else gs k i x✝¹ - ((∑ x ∈ range 56, ∑ x_1 ∈ range 56, gs k i x * gs k k x_1 * SS x x_1) / ∑ x ∈ range 56, ∑ x_1 ∈ range 56, gs k k x * gs k k x_1 * SS x x_1) * gs k k x✝¹) * bs x✝¹ x = gs k i x✝¹ * bs x✝¹ x - (if i < k + 1 then 0 else (∑ p ∈ range 56, ∑ q ∈ range 56, gs k i p * gs k k q * SS p q) / ∑ p ∈ range 56, ∑ q ∈ range 56, gs k k p * gs k k q * SS p q) * (gs k k x✝¹ * bs x✝¹ x) -/ split_ifs <;> ring
 have rc k i j:gg (k+1) i j=gg k i j-c k i*gg k k j-c k j*(gg k i k-c k i*gg k k k):=
  (og F _ i j).2.symm.trans ((((og F k i j).sub ((og F k k j).mul (c k i))).sub (((og F k i k).sub ((og F k k k).mul (c k i))).mul (c k j))).to (fun x=>by rw [st,st];ring) rfl).2
 have z k:k≤7→∀i j,j<k→ j< i → gg k i j=0:=by
  induction k with
  --> ⊢ 0 ≤ 7 → ∀ (i j : ℕ), j < 0 → j < i → gg 0 i j = 0
  | zero=>simp
  | succ k ih=>
   --> ih : k ≤ 7 → ∀ (i j : ℕ), j < k → j < i → gg k i j = 0
   --> ⊢ k + 1 ≤ 7 → ∀ (i j : ℕ), j < k + 1 → j < i → gg (k + 1) i j = 0
   intro h i j a b
   --> s : ↑i✝ < 7 ↔ ↑j✝ < 7;  h : k + 1 ≤ 7;  i j : ℕ;  a : j < k + 1;  b : j < i
   have ih:=ih (by omega)
   --> ih : ∀ (i j : ℕ), j < k → j < i → gg k i j = 0
   rw [rc,show c k j=0 from if_pos a]
   --> ⊢ gg k i j - c k i * gg k k j - 0 * (gg k i k - c k i * gg k k k) = 0
   by_cases e:j=k
   --> e : j = k
   · subst e;rw [show c j i=_ from if_neg (by omega),div_mul_cancel₀ _ (P j (by omega) j (by omega)).ne'];/-> ih✝ : j ≤ 7 → ∀ (i j_1 : ℕ), j_1 < j → j_1 < i → gg j i j_1 = 0;  h : j + 1 ≤ 7;  a : j < j + 1;  ih : ∀ (i j_1 : ℕ), j_1 < j → j_1 < i → gg j i j_1 = 0  ⊢ gg j i j - gg j i j - 0 * (gg j i j - gg j i j) = 0 -/ ring
   --> e : ¬j = k
   · rw [ih i j (by omega) b,ih k j (by omega) (by omega)];/-> ⊢ 0 - c k i * 0 - 0 * (gg k i k - c k i * gg k k k) = 0 -/ ring
 have e (i:Fin 14) x:ph i x=orb (gs 7 (i.val%7)) x/√(gg 7 (i.val%7) (i.val%7)):=by simp only [ph,orb,CC,sum_div];sc;/-> x✝¹ : ℕ;  x✝ : x✝¹ ∈ range 56  ⊢ gs 7 (↑i % 7) x✝¹ / √(gg 7 (↑i % 7) (↑i % 7)) * bs x✝¹ x = gs 7 (↑i % 7) x✝¹ * bs x✝¹ x / √(gg 7 (↑i % 7) (↑i % 7)) -/ ring
 refine ((og F 7 (i.val%7) (j.val%7)).mul (√(gg 7 (i.val%7) (i.val%7))*√(gg 7 (j.val%7) (j.val%7)))⁻¹).to (fun x=>by rw [e,e];ring) ?_
 --> ⊢ (√(gg 7 (↑i % 7) (↑i % 7)) * √(gg 7 (↑j % 7) (↑j % 7)))⁻¹ * gg 7 (↑i % 7) (↑j % 7) = if i = j then 1 else 0
 split_ifs with h
 --> h : i = j  ⊢ (√(gg 7 (↑i % 7) (↑i % 7)) * √(gg 7 (↑j % 7) (↑j % 7)))⁻¹ * gg 7 (↑i % 7) (↑j % 7) = 1
 · have p:=P 7 (by omega) (j.val%7) (by omega)
   --> p : 0 < gg 7 (↑j % 7) (↑j % 7)
   rw [h,mul_self_sqrt p.le,inv_mul_cancel₀ p.ne']
 --> h : ¬i = j  ⊢ (√(gg 7 (↑i % 7) (↑i % 7)) * √(gg 7 (↑j % 7) (↑j % 7)))⁻¹ * gg 7 (↑i % 7) (↑j % 7) = 0
 · apply mul_eq_zero_of_right
   --> ⊢ gg 7 (↑i % 7) (↑j % 7) = 0
   rcases (by omega:j.val%7 < i.val%7∨i.val%7<j.val%7) with h|h
   --> h : ↑j % 7 < ↑i % 7
   · exact z 7 le_rfl _ _ (by omega) h
   --> h : ↑i % 7 < ↑j % 7
   · rw [sy];/-> ⊢ gg 7 (↑j % 7) (↑i % 7) = 0 -/ exact z 7 le_rfl _ _ (by omega) h
lemma hT (k i):Has (fun x=>dp k i x*dp k i x) (TT i k):=by
 simp only [dp,sum_mul_sum]
 --> ⊢ Has (fun x => ∑ i_1 ∈ range 56, ∑ j ∈ range 56, CC (↑i) i_1 * (-2 / bv i_1 * (x.ofLp k - bc i_1 ↑k) * bs i_1 x) * (CC (↑i) j * (-2 / bv j * (x.ofLp k - bc j ↑k) * bs j x))) (TT ↑i ↑k)
 refine hsum _ fun p h=>hsum _ fun q l=>((N2 (pvp F h l) (pt (pc p q)) k (bc p k) (bc q k)).mul (CC i p*CC i q*4/(bv p*bv q)*SS p q)).to (fun x=>?_) (by simp only [pt];/-> p : ℕ;  h : p ∈ range 56;  q : ℕ;  l : q ∈ range 56  ⊢ CC (↑i) p * CC (↑i) q * 4 / (bv p * bv q) * SS p q * (pv p q / 2 + (pc p q ↑k - bc p ↑k) * (pc p q ↑k - bc q ↑k)) = CC (↑i) p * CC (↑i) q * (4 / (bv p * bv q) * SS p q * (pv p q / 2 + (pc p q ↑k - bc p ↑k) * (pc p q ↑k - bc q ↑k))) -/ ring)
 --> p : ℕ;  h : p ∈ range 56;  q : ℕ;  l : q ∈ range 56;  x : Space
 --> ⊢ CC (↑i) p * CC (↑i) q * 4 / (bv p * bv q) * SS p q * (N (pv p q) (pt (pc p q)) x * ((x.ofLp k - bc p ↑k) * (x.ofLp k - bc q ↑k))) = CC (↑i) p * (-2 / bv p * (x.ofLp k - bc p ↑k) * bs p x) * (CC (↑i) q * (-2 / bv q * (x.ofLp k - bc q ↑k) * bs q x))
 linear_combination -(CC i p*CC i q*4/(bv p*bv q)*(x k-bc p k)*(x k-bc q k))*bb F h l x
lemma hV (a) (i j:Fin 14):Has (fun x=>ph i x*ph j x/‖x-pt (R a)‖) (∑p∈range 56,∑q∈range 56,de i j p q*cb (pv p q) (‖pt (pc p q)-pt (R a)‖^2)):=by
 simp only [ph,oo F,sum_div,mul_div_assoc]
 --> ⊢ Has (fun x => ∑ x_1 ∈ range 56, ∑ x_2 ∈ range 56, CC (↑i) x_1 * CC (↑j) x_2 * SS x_1 x_2 * (N (pv x_1 x_2) (pt (pc x_1 x_2)) x / ‖x - pt (R a)‖)) …
 exact hsum _ fun p h=>hsum _ fun q l=>(cou1 (pvp F h l) _ _).mul _
lemma hE (i j k l):Has (fun x:Space×Space=>(ph i x.1*ph j x.1)*(ph k x.2*ph l x.2)/‖x.1-x.2‖) (EE i j k l):=by
 simp only [ph,oo F];simp only [sum_mul,sum_div]
 --> ⊢ Has (fun x => ∑ x_1 ∈ range 56, ∑ i_1 ∈ range 56, (CC (↑i) x_1 * CC (↑j) i_1 * SS x_1 i_1 * N (pv x_1 i_1) (pt (pc x_1 i_1)) x.1 * ∑ p ∈ range 56, ∑ q ∈ range 56, CC (↑k) p * CC (↑l) q * SS p q * N (pv p q) (pt (pc p q)) x.2) / ‖x.1 - x.2‖) (EE ↑i ↑j ↑k ↑l)
 refine hsum _ fun p a=>hsum _ fun q b=>?_
 --> p : ℕ;  a : p ∈ range 56;  q : ℕ;  b : q ∈ range 56
 --> ⊢ Has (fun x => (CC (↑i) p * CC (↑j) q * SS p q * N (pv p q) (pt (pc p q)) x.1 * …) / ‖x.1 - x.2‖) (de (↑i) (↑j) p q * eh (↑k) (↑l) p q)
 simp only [eh,mul_sum,sum_div]
 --> ⊢ Has (fun x => ∑ x_1 ∈ range 56, ∑ i_1 ∈ range 56, … * (CC (↑k) x_1 * CC (↑l) i_1 * SS x_1 i_1 * N (pv x_1 i_1) (pt (pc x_1 i_1)) x.2) / ‖x.1 - x.2‖) (∑ x ∈ range 56, ∑ i_1 ∈ range 56, de (↑i) (↑j) p q * (de (↑k) (↑l) x i_1 * er p q x i_1))
 exact hsum _ fun r c=>hsum _ fun s d=>((cou2 (pvp F a b) (pvp F c d) (pt (pc p q)) (pt (pc r s))).mul (de i j p q*de k l r s)).to (fun x=>by unfold de;ring) (by rw [ptd,er];/-> r : ℕ;  c : r ∈ range 56;  s : ℕ;  d : s ∈ range 56  ⊢ de (↑i) (↑j) p q * de (↑k) (↑l) r s * cb (pv p q + pv r s) (∑ k ∈ range 3, (pc p q k - pc r s k) ^ 2) = de (↑i) (↑j) p q * (de (↑k) (↑l) r s * cb (pv p q + pv r s) (∑ k ∈ range 3, (pc p q k - pc r s k) ^ 2)) -/ ring)
end
abbrev Pm:=Equiv.Perm (Fin 14)
lemma exH:∃H:Finset Pm,∀s,s∈H↔∀i,((s i).val<7↔i.val<7):=(Set.toFinite {s:Pm|∀i,((s i).val<7↔i.val<7)}).exists_finset
def HH:=exH.choose
lemma mH {s}:s∈HH↔∀i,((s i).val<7↔i.val<7):=exH.choose_spec s
attribute [irreducible] HH
def sg (s:Pm):ℝ:=((Equiv.Perm.sign s:ℤ):ℝ)
lemma sg2 (s):sg s*sg s=1:=by unfold sg;rcases Int.units_eq_one_or (Equiv.Perm.sign s) with h|h <;> simp [h]
lemma sgw (s) {i j} (h:i≠j):sg (s*Equiv.swap i j)= -sg s:=by simp [sg,h]
lemma Hw {s} (h:s∈HH) (i j):s*Equiv.swap i j∈HH↔(i.val<7↔j.val<7):=by
 simp only [mH,Equiv.Perm.mul_apply] at *
 constructor
 · intro k;have:=k j;simpa [h] using this
 · intro k l;rw [h,Equiv.swap_apply_def];split_ifs <;> omega
lemma ag2 {s t:Pm} {i j} (h:∀l,l≠i→ l≠j→ s l=t l):t=s∨t=s*Equiv.swap i j := …  -- left out, as it's proved elsewhere
def Ps (x:X):=∑s∈HH,sg s*∏l,ph (s l) (x l)
def P1 (i:Fin 14) (u:Fin 14→ Space→ℝ) (x:X):=∑s∈HH,sg s*(u (s i) (x i)*∏l∈univ.erase i,ph (s l) (x l))
lemma sqs {u:Pm→ X→ℝ} {w:X→ℝ} {m:Pm→ Pm→ℝ} (h:∀s∈HH,∀t∈HH,Has (fun x=>w x*(u s x*u t x)) (m s t)):Has (fun x=>w x*(∑s∈HH,sg s*u s x)^2) (∑s∈HH,∑t∈HH,sg s*sg t*m s t):=
 (hsum HH fun s a=>hsum HH fun t b=>(h s a t b).mul (sg s*sg t)).to (fun x=>by rw [sq,sum_mul_sum];simp only [mul_sum];sc;ring) rfl
lemma ost (F:Facts) {s t} (a:s∈HH) (b:t∈HH) (l):Has (fun x=>ph (s l) x*ph (t l) x) (if s l=t l then 1 else 0):=orth F _ _ ((mH.1 a l).trans (mH.1 b l).symm)
lemma sl1 (F:Facts) (i) (u:Fin 14→ Space→ℝ) (w:Space→ℝ) (m:Fin 14→ℝ) (I:∀a b,Integrable fun x=>w x*(u a x*u b x)) (e:∀a,∫x,w x*(u a x*u a x)=m a):Has (fun x=>w (x i)*P1 i u x^2) (∑s∈HH,m (s i)):=by
 unfold P1
 --> ⊢ Has (fun x => w (x i) * (∑ s ∈ HH, sg s * (u (s i) (x i) * ∏ l ∈ univ.erase i, ph (s l) (x l))) ^ 2) (∑ s ∈ HH, m (s i))
 refine (sqs (m:=fun s t=>if t=s then m (s i) else 0) fun s a t b=>?_).to (fun _=>rfl) (sum_congr rfl fun s a=>by simp [a,sg2])
 --> s : Pm;  a : s ∈ HH;  t : Pm;  b : t ∈ HH
 --> ⊢ Has (fun x => w (x i) * (… * (u (t i) (x i) * ∏ l ∈ univ.erase i, ph (t l) (x l)))) (if t = s then m (s i) else 0)
 have h l:Has (fun x=>if l=i then w x*(u (s i) x*u (t i) x) else ph (s l) x*ph (t l) x) (if l=i then ∫x,w x*(u (s i) x*u (t i) x) else if s l=t l then 1 else 0):=by
  by_cases h:l=i <;> simp only [h,if_true,if_false];/-> h : l = i  ⊢ Has (fun x => w x * (u (s i) x * u (t i) x)) (∫ (x : Space), w x * (u (s i) x * u (t i) x)) -/ exacts [⟨I _ _,rfl⟩,ost F a b l]
 refine (hpi h).to (fun x=>?_) ?_
 --> x : Fin 14 → Space
 --> ⊢ (∏ i_1, if i_1 = i then w (x i_1) * (u (s i) (x i_1) * u (t i) (x i_1)) else ph (s i_1) (x i_1) * ph (t i_1) (x i_1)) = …
 · rw [←mul_prod_erase _ _ (mem_univ i),if_pos rfl,prod_congr rfl fun l h=>if_neg (ne_of_mem_erase h),prod_mul_distrib];/-> ⊢ w (x i) * (u (s i) (x i) * u (t i) (x i)) * ((∏ x_1 ∈ univ.erase i, ph (s x_1) (x x_1)) * ∏ x_1 ∈ univ.erase i, ph (t x_1) (x x_1)) = … -/ ring
 --> ⊢ (∏ i_1, if i_1 = i then ∫ (x : Space), w x * (u (s i) x * u (t i) x) else if s i_1 = t i_1 then 1 else 0) = if t = s then m (s i) else 0
 · by_cases q:t=s
   --> q : t = s
   · simp [q,e]
   --> q : ¬t = s
   obtain ⟨l,c,d⟩:∃l,l≠i∧s l≠t l:=by
    by_contra! h;rcases ag2 (j:=i) fun l a _=>h l a with h|h
    --> h✝ : ∀ (l : Fin 14), l ≠ i → s l = t l;  h : t = s  ⊢ False
    exacts [q h,q (by rw [h,Equiv.swap_self];/-> h : t = s * Equiv.swap i i  ⊢ s * Equiv.refl (Fin 14) = s -/ rfl)]
   rw [if_neg q];/-> ⊢ (∏ i_1, if i_1 = i then ∫ (x : Space), w x * (u (s i) x * u (t i) x) else if s i_1 = t i_1 then 1 else 0) = 0 -/ exact prod_eq_zero (mem_univ l) (by simp [c,d])
lemma fub (i:Fin 14) (j:Fin 13) {g:Space×Space→ℝ} {h:(Fin 12→ Space)→ℝ} {a b} (A:Has g a) (B:Has h b):Has (fun x:X=>g (x i,x (i.succAbove j))*h fun l=>x (i.succAbove (j.succAbove l))) (a*b):=by
 have C:Has (fun z:(Space×Space)×(Fin 12→ Space)=>g z.1*h z.2) (a*b):=⟨A.1.mul_prod B.1,by rw [←A.2,←B.2];/-> ⊢ ∫ (x : (Space × Space) × (Fin 12 → Space)), (fun z => g z.1 * h z.2) x = (∫ (x : Space × Space), g x) * ∫ (x : Fin 12 → Space), h x -/ exact integral_prod_mul g h⟩
 have D:=C.mp (MeasurePreserving.symm _ volume_preserving_prodAssoc)
 --> D : Has (fun x => g (MeasurableEquiv.prodAssoc.symm x).1 * h (MeasurableEquiv.prodAssoc.symm x).2) (a * b)
 have E:=D.mp (e:=(MeasurableEquiv.refl Space).prodCongr (MeasurableEquiv.piFinSuccAbove (fun _=>Space) j)) ((MeasurePreserving.id volume).prod (volume_preserving_piFinSuccAbove (fun _=>Space) j))
 --> E : Has (fun x => g (MeasurableEquiv.prodAssoc.symm (((MeasurableEquiv.refl Space).prodCongr (MeasurableEquiv.piFinSuccAbove (fun x => Space) j)) x)).1 * h (MeasurableEquiv.prodAssoc.symm (((MeasurableEquiv.refl Space).prodCongr (MeasurableEquiv.piFinSuccAbove (fun x => Space) j)) x)).2) (a * b)
 exact E.mp (volume_preserving_piFinSuccAbove (fun _=>Space) i)
lemma sl2 (F:Facts) (i j):Has (fun x=>1/‖x i-x j‖*Ps x^2) (∑s∈HH,JK (s i) (s j)):=by
 by_cases n:i=j
 --> n : i = j
 · simp [n,JK,Has]
 --> n : ¬i = j
 obtain ⟨k,hk⟩:=Fin.exists_succAbove_eq (Ne.symm n)
 --> k : Fin 13;  hk : i.succAbove k = j
 have ne (s:Pm):s*Equiv.swap i j≠s:=by simp [n]
 unfold Ps
 --> ⊢ Has (fun x => 1 / ‖x i - x j‖ * (∑ s ∈ HH, sg s * ∏ l, ph (s l) (x l)) ^ 2) (∑ s ∈ HH, JK ↑(s i) ↑(s j))
 refine (sqs (m:=fun s t=>(if t=s then EE (s i) (s i) (s j) (s j) else 0)+if t=s*Equiv.swap i j then EE (s i) (s j) (s j) (s i) else 0) fun s a t b=>?_).to (fun _=>rfl) (sum_congr rfl fun s a=>?_)
 --> s : Pm;  a : s ∈ HH;  t : Pm;  b : t ∈ HH
 --> ⊢ Has (fun x => 1 / ‖x i - x j‖ * ((∏ l, ph (s l) (x l)) * ∏ l, ph (t l) (x l))) ((if t = s then EE ↑(s i) ↑(s i) ↑(s j) ↑(s j) else 0) + if t = s * Equiv.swap i j then EE ↑(s i) ↑(s j) ↑(s j) ↑(s i) else 0)
 · refine (fub i k (hE F (s i) (t i) (s j) (t j)) (hpi fun l=>ost F a b (i.succAbove (k.succAbove l)))).to (fun x=>?_) ?_
   --> x : X
   --> ⊢ ph (s i) (x i, x (i.succAbove k)).1 * ph (t i) (x i, x (i.succAbove k)).1 * (ph (s j) (x i, x (i.succAbove k)).2 * ph (t j) (x i, x (i.succAbove k)).2) / ‖(x i, x (i.succAbove k)).1 - (x i, x (i.succAbove k)).2‖ * ∏ i_1, ph (s (i.succAbove (k.succAbove i_1))) ((fun l => x (i.succAbove (k.succAbove l))) i_1) * ph (t (i.succAbove (k.succAbove i_1))) ((fun l => x (i.succAbove (k.succAbove l))) i_1) = …
   · simp only [Fin.prod_univ_succAbove _ i,Fin.prod_univ_succAbove _ k,hk,prod_mul_distrib];ring
   --> ⊢ (EE ↑(s i) ↑(t i) ↑(s j) ↑(t j) * ∏ i_1, if s (i.succAbove (k.succAbove i_1)) = t (i.succAbove (k.succAbove i_1)) then 1 else 0) = … + …
   have q:(∀l,s (i.succAbove (k.succAbove l))=t (i.succAbove (k.succAbove l)))↔t=s∨t=s*Equiv.swap i j:=by
    subst hk;constructor
    --> n : ¬i = i.succAbove k;  ne : ∀ (s : Pm), s * Equiv.swap i (i.succAbove k) ≠ s
    --> ⊢ … → t = s ∨ t = s * Equiv.swap i (i.succAbove k)
    · refine fun h=>ag2 fun l c d=>?_
      --> h : ∀ (l : Fin 12), s (i.succAbove (k.succAbove l)) = t (i.succAbove (k.succAbove l));  l : Fin 14
      --> c : l ≠ i;  d : l ≠ i.succAbove k  ⊢ s l = t l
      obtain ⟨l,rfl⟩:=Fin.exists_succAbove_eq c
      --> l : Fin 13;  c : i.succAbove l ≠ i;  d : i.succAbove l ≠ i.succAbove k
      --> ⊢ s (i.succAbove l) = t (i.succAbove l)
      obtain ⟨l,rfl⟩:=Fin.exists_succAbove_eq (show l≠k by simpa using d)
      --> l : Fin 12;  c : i.succAbove (k.succAbove l) ≠ i;  d : i.succAbove (k.succAbove l) ≠ i.succAbove k
      --> ⊢ s (i.succAbove (k.succAbove l)) = t (i.succAbove (k.succAbove l))
      exact h l
    --> n : ¬i = i.succAbove k;  ne : ∀ (s : Pm), s * Equiv.swap i (i.succAbove k) ≠ s
    --> ⊢ t = s ∨ t = s * Equiv.swap i (i.succAbove k) → ∀ (l : Fin 12), …
    · rintro (h|h) l <;> rw [h]
      --> h : t = s * Equiv.swap i (i.succAbove k);  l : Fin 12
      --> ⊢ s (i.succAbove (k.succAbove l)) = (s * Equiv.swap i (i.succAbove k)) (i.succAbove (k.succAbove l))
      rw [Equiv.Perm.mul_apply,Equiv.swap_apply_of_ne_of_ne] <;> simp
   simp only [prod_boole,mem_univ,true_implies,q]
   --> ⊢ (EE ↑(s i) ↑(t i) ↑(s j) ↑(t j) * if t = s ∨ t = s * Equiv.swap i j then 1 else 0) = …
   by_cases c:t=s
   --> c : t = s
   · simp [c,n]
   --> c : ¬t = s
   by_cases d:t=s*Equiv.swap i j
   --> d : t = s * Equiv.swap i j
   · simp [d,n]
   --> d : ¬t = s * Equiv.swap i j
   simp [c,d]
 --> s : Pm;  a : s ∈ HH
 --> ⊢ ∑ t ∈ HH, sg s * sg t * ((if t = s then EE ↑(s i) ↑(s i) ↑(s j) ↑(s j) else 0) + if t = s * Equiv.swap i j then EE ↑(s i) ↑(s j) ↑(s j) ↑(s i) else 0) = JK ↑(s i) ↑(s j)
 · have e:(s i).val/7=(s j).val/7↔(i.val<7↔j.val<7):=by have:=mH.1 a i;have:=mH.1 a j;/-> this✝ : ↑(s i) < 7 ↔ ↑i < 7;  this : ↑(s j) < 7 ↔ ↑j < 7 -/ omega
   simp only [mul_add,mul_ite,mul_zero,sum_add_distrib,sum_ite_eq',a,Hw a,sgw s n,mul_neg,sg2,JK,e,Fin.val_inj,s.injective.eq_iff,n,if_true,if_false]
   --> ⊢ (1 * EE ↑(s i) ↑(s i) ↑(s j) ↑(s j) + if ↑i < 7 ↔ ↑j < 7 then -1 * EE ↑(s i) ↑(s j) ↑(s j) ↑(s i) else 0) = EE ↑(s i) ↑(s i) ↑(s j) ↑(s j) - if ↑i < 7 ↔ ↑j < 7 then EE ↑(s i) ↑(s j) ↑(s j) ↑(s i) else 0
   split_ifs <;> ring
@[fun_prop] lemma phs (i):ContDiff ℝ (⊤:ℕ∞) (ph i):=by
 unfold ph orb bs N nn;simp only [nsq];/-> ⊢ ContDiff ℝ ↑⊤ fun x => ∑ x_1 ∈ range 56, CC (↑i) x_1 * (rexp ((-∑ x_2, (x - pt (bc x_1)).ofLp x_2 ^ 2) / bv x_1) / √(π * bv x_1) ^ 3) -/ fun_prop
lemma Pss:ContDiff ℝ (⊤:ℕ∞) Ps:=ContDiff.sum fun s _=>contDiff_const.mul (contDiff_prod fun l _=>by fun_prop)
lemma Pd (i k x):fderiv ℝ Ps x (ev i k)=P1 i (dp k) x:=by
 refine (dv (Pss.differentiable (by simp)) _ x).unique (.fun_sum fun s _=>.const_mul _ ?_)
 --> s : Pm;  x✝ : s ∈ HH
 --> ⊢ HasDerivAt (fun t => ∏ l, ph (s l) ((x + t • ev i k) l)) (dp k (s i) (x i) * ∏ l ∈ univ.erase i, ph (s l) (x l)) 0
 have e (t:ℝ):∏l,ph (s l) ((x+t•ev i k) l)=ph (s i) (x i+t•EuclideanSpace.single k 1)*∏l∈univ.erase i,ph (s l) (x l):=by
  rw [←mul_prod_erase _ _ (mem_univ i)];/-> ⊢ ph (s i) ((x + t • ev i k) i) * ∏ x_1 ∈ univ.erase i, ph (s x_1) ((x + t • ev i k) x_1) = … -/ exact congrArg₂ _ (by simp [ev]) (prod_congr rfl fun l h=>by simp [ev,ne_of_mem_erase h])
 simp only [e]
 --> ⊢ HasDerivAt (fun t => ph (s i) (x i + t • EuclideanSpace.single k 1) * ∏ l ∈ univ.erase i, ph (s l) (x l)) … 0
 refine HasDerivAt.mul_const ?_ _
 --> ⊢ HasDerivAt (fun t => ph (s i) (x i + t • EuclideanSpace.single k 1)) (dp k (s i) (x i)) 0
 unfold ph orb dp
 --> ⊢ HasDerivAt (fun t => ∑ p ∈ range 56, CC (↑(s i)) p * bs p …) (∑ p ∈ range 56, CC (↑(s i)) p * (-2 / bv p * ((x i).ofLp k - bc p ↑k) * bs p (x i))) 0
 refine .fun_sum fun p _=>.const_mul _ ?_
 --> p : ℕ;  x✝ : p ∈ range 56  ⊢ HasDerivAt (fun t => …) … 0
 have l:=(((hasDerivAt_id' (0:ℝ)).smul_const (EuclideanSpace.single k (1:ℝ))).const_add (x i)).sub_const (pt (bc p))
 --> l : HasDerivAt (fun x_1 => x i + x_1 • EuclideanSpace.single k 1 - pt (bc p)) (1 • EuclideanSpace.single k 1) 0
 refine ((l.norm_sq.fun_neg.div_const (bv p)).exp.div_const (√(π*bv p)^3)).congr_deriv ?_
 --> ⊢ rexp (-‖x i + 0 • EuclideanSpace.single k 1 - pt (bc p)‖ ^ 2 / bv p) * (-(2 * inner ℝ (x i + 0 • EuclideanSpace.single k 1 - pt (bc p)) (1 • EuclideanSpace.single k 1)) / bv p) / √(π * bv p) ^ 3 = … * bs p (x i)
 simp [EuclideanSpace.inner_single_right,bs,N,nn,pt];/-> ⊢ rexp (-‖x i - WithLp.toLp 2 fun k => bc p ↑k‖ ^ 2 / bv p) * (-(2 * ((x i).ofLp k - bc p ↑k)) / bv p) / √(π * bv p) ^ 3 = … * (rexp (-‖x i - WithLp.toLp 2 fun k => bc p ↑k‖ ^ 2 / bv p) / √(π * bv p) ^ 3) -/ ring
lemma Pp:Pauli 7 Ps:=by
 intro i j n h x
 --> i j : Fin 14;  n : i ≠ j;  h : ↑i < 7 ↔ ↑j < 7;  x : Fin 14 → Space
 --> ⊢ Ps (x ∘ ⇑(Equiv.swap i j)) = -Ps x
 rw [Ps,Ps,←sum_neg_distrib]
 --> ⊢ ∑ s ∈ HH, sg s * ∏ l, ph (s l) ((x ∘ ⇑(Equiv.swap i j)) l) = ∑ x_1 ∈ HH, -(sg x_1 * ∏ l, ph (x_1 l) (x l))
 refine sum_nbij' (·*Equiv.swap i j) (·*Equiv.swap i j) (fun s a=>(Hw a i j).2 h) (fun s a=>(Hw a i j).2 h) (by simp) (by simp) fun s _=>?_
 --> s : Pm;  x✝ : s ∈ HH  ⊢ … = -(sg (s * Equiv.swap i j) * ∏ l, ph ((s * Equiv.swap i j) l) (x l))
 rw [sgw s n,←Equiv.prod_comp (Equiv.swap i j)];/-> ⊢ sg s * ∏ i_1, ph (s ((Equiv.swap i j) i_1)) ((x ∘ ⇑(Equiv.swap i j)) ((Equiv.swap i j) i_1)) = -(-sg s * …) -/ simp
lemma vari {E:ℝ} (h:∀f,Mo.IsState f→ E≤Mo.energy f) {f:X→ℝ} (s:ContDiff ℝ (⊤:ℕ∞) f) (c:HasCompactSupport f) (p:Pauli 7 f) (n:0<∫x,f x^2):E≤Mo.energy f/∫x,f x^2:=by
 obtain ⟨a,e⟩:∃a:ℝ,a^2=(∫x,f x^2)⁻¹:=⟨_,sq_sqrt (by positivity)⟩
 refine (h (fun x=>a*f x) ⟨contDiff_const.mul s,c.mul_left,fun i j u v x=>by simp only [p i j u v x,mul_neg],by simp only [mul_pow,integral_const_mul,e,inv_mul_cancel₀ n.ne']⟩).trans (le_of_eq ?_)
 --> ⊢ (Mo.energy fun x => a * f x) = Mo.energy f / ∫ (x : X), f x ^ 2
 rw [div_eq_inv_mul,←e,Particles.energy,Particles.energy,←integral_const_mul];congr 1;ext x
 --> x : Fin 14 → Space
 --> ⊢ kinetic Mo.mass (fun x => a * f x) x + Mo.potential x * (a * f x) ^ 2 = a ^ 2 * (kinetic Mo.mass f x + Mo.potential x * f x ^ 2)
 simp only [kin,KK,fderiv_const_mul (s.differentiable (by simp) x),ContinuousLinearMap.smul_apply,smul_eq_mul,mul_pow,←mul_sum];/-> ⊢ 1 / 2 * (a ^ 2 * ∑ i, ∑ i_1, (fderiv ℝ f x) (ev i i_1) ^ 2) + Mo.potential x * (a ^ 2 * f x ^ 2) = a ^ 2 * (1 / 2 * ∑ i, ∑ k, (fderiv ℝ f x) (ev i k) ^ 2 + Mo.potential x * f x ^ 2) -/ ring
lemma bump:∃b:X→ℝ,ContDiff ℝ (⊤:ℕ∞) b∧HasCompactSupport b∧b 0=1∧∀(s:Pm) x,b (x∘s)=b x := …  -- left out, as it's much like another proof
lemma dom {G:ℝ→ X→ℝ} {B:X→ℝ} (I:Integrable B) (m:∀c,AEStronglyMeasurable (G c) volume) (k:∀x,Continuous fun c=>G c x) (b:∀c,|c|≤1→∀x,‖G c x‖≤B x):(∀c,|c|≤1→ Integrable (G c))∧Filter.Tendsto (fun c=>∫x,G c x) (nhds 0) (nhds (∫x,G 0 x)):=
 ⟨fun c h=>I.mono' (m c) (.of_forall (b c h)),continuousAt_of_dominated (.of_forall m) ((eventually_abs_sub_lt (0:ℝ) one_pos).mono fun c h=>.of_forall (b c (by simpa using h.le))) I (.of_forall fun x=>(k x).continuousAt)⟩
lemma cut {E n v:ℝ} {t:Fin 14→ Fin 3→ℝ} (h:∀f,Mo.IsState f→ E≤Mo.energy f) {f:X→ℝ} (s:ContDiff ℝ (⊤:ℕ∞) f) (p:Pauli 7 f) (np:0<n) (Hn:Has (fun x=>1*f x^2) n) (V:Has (fun x=>Mo.potential x*f x^2) v) (T:∀i k,Has (fun x=>fderiv ℝ f x (ev i k)^2) (t i k)):E≤((1/2)*∑i,∑k,t i k+v)/n:=by
 obtain ⟨b,sb,cb,b0,sy⟩:=bump
 --> b : X → ℝ;  sb : ContDiff ℝ (↑⊤) b;  cb : HasCompactSupport b;  b0 : b 0 = 1
 --> sy : ∀ (s : Pm) (x : Fin 14 → Space), b (x ∘ ⇑s) = b x
 have c1:=sb.continuous
 --> c1 : Continuous b
 have c2:=s.continuous
 --> c2 : Continuous f
 have c3:=sb.continuous_fderiv (by simp)
 --> c3 : Continuous (fderiv ℝ b)
 have c4:=s.continuous_fderiv (by simp)
 --> c4 : Continuous (fderiv ℝ f)
 obtain ⟨M,hM⟩:=cb.exists_bound_of_continuous c1
 --> M : ℝ;  hM : ∀ (x : X), ‖b x‖ ≤ M
 let g (c:ℝ) (x:X):=b (c•x)*f x
 have gs c:ContDiff ℝ (⊤:ℕ∞) (g c):=by unfold g;/-> ⊢ ContDiff ℝ ↑⊤ fun x => b (c • x) * f x -/ fun_prop
 have A {w:X→ℝ} {a} (H:Has (fun x=>w x*f x^2) a):(∀c,|c|≤1→ Integrable fun x=>w x*g c x^2)∧Filter.Tendsto (fun c=>∫x,w x*g c x^2) (nhds 0) (nhds a):=by
  have e c x:w x*g c x^2=b (c•x)^2*(w x*f x^2):=by unfold g;/-> ⊢ w x * (b (c • x) * f x) ^ 2 = b (c • x) ^ 2 * (w x * f x ^ 2) -/ ring
  rw [←H.2]
  --> ⊢ … ∧ Filter.Tendsto … (nhds 0) (nhds (∫ (x : X), (fun x => w x * f x ^ 2) x))
  have Q:=dom (G:=fun c x=>b (c•x)^2*(w x*f x^2)) (H.1.norm.const_mul (M^2)) (fun c=>(Continuous.aestronglyMeasurable (by fun_prop)).fun_mul H.1.1) (by intro x;fun_prop) (fun c _ x=>by rw [norm_mul,norm_pow];gcongr;/-> c : ℝ;  x✝ : |c| ≤ 1;  x : X  ⊢ ‖b (c • x)‖ ≤ M -/ apply hM)
  --> Q : (∀ (c : ℝ), |c| ≤ 1 → Integrable (fun x => b (c • x) ^ 2 * (w x * f x ^ 2)) volume) ∧ Filter.Tendsto (fun c => ∫ (x : X), b (c • x) ^ 2 * (w x * f x ^ 2)) (nhds 0) (nhds (∫ (x : X), b (0 • x) ^ 2 * (w x * f x ^ 2)))
  simpa [e,b0] using Q
 have B i k:(∀c,|c|≤1→ Integrable fun x=>fderiv ℝ (g c) x (ev i k)^2)∧Filter.Tendsto (fun c=>∫x,fderiv ℝ (g c) x (ev i k)^2) (nhds 0) (nhds (t i k)):=by
  have T:=T i k
  --> T : Has (fun x => (fderiv ℝ f x) (ev i k) ^ 2) (t i k)
  generalize ev i k=u at *
  --> u : X;  T : Has (fun x => (fderiv ℝ f x) u ^ 2) (t i k)
  --> ⊢ (∀ (c : ℝ), |c| ≤ 1 → Integrable (fun x => (fderiv ℝ (g c) x) u ^ 2) volume) ∧ Filter.Tendsto (fun c => ∫ (x : X), (fderiv ℝ (g c) x) u ^ 2) (nhds 0) (nhds (t i k))
  obtain ⟨L,hL⟩:=(cb.fderiv_apply ℝ u).exists_bound_of_continuous (c3.clm_apply continuous_const)
  --> L : ℝ;  hL : ∀ (x : X), ‖(fderiv ℝ b x) u‖ ≤ L
  have e c x:fderiv ℝ (g c) x u=b (c•x)*fderiv ℝ f x u+f x*(c*fderiv ℝ b (c•x) u):=by
   have d:HasFDerivAt (g c) _ x:=((sb.differentiable (by simp) _).hasFDerivAt.comp x ((hasFDerivAt_id (𝕜:=ℝ) x).const_smul c)).mul (s.differentiable (by simp) x).hasFDerivAt
   --> d : HasFDerivAt (g c) ((b ∘ (c • id)) x • fderiv ℝ f x + f x • fderiv ℝ b ((c • id) x) ∘SL (c • ContinuousLinearMap.id ℝ X)) x
   rw [d.fderiv];/-> ⊢ ((b ∘ (c • id)) x • fderiv ℝ f x + f x • fderiv ℝ b ((c • id) x) ∘SL (c • ContinuousLinearMap.id ℝ X)) u = … -/ simp
  generalize fderiv ℝ b=db at *
  --> db : X → X →L[ℝ] ℝ;  c3 : Continuous db;  hL : ∀ (x : X), ‖(db x) u‖ ≤ L
  --> e : ∀ (c : ℝ) (x : X), (fderiv ℝ (g c) x) u = b (c • x) * (fderiv ℝ f x) u + f x * (c * (db (c • x)) u)
  generalize fderiv ℝ f=df at *
  --> df : X → X →L[ℝ] ℝ;  T✝ : ∀ (i : Fin 14) (k : Fin 3), Has (fun x => (df x) (ev i k) ^ 2) (t i k)
  --> c4 : Continuous df;  T : Has (fun x => (df x) u ^ 2) (t i k)
  --> e : ∀ (c : ℝ) (x : X), (fderiv ℝ (g c) x) u = b (c • x) * (df x) u + f x * (c * (db (c • x)) u)
  rw [←T.2]
  --> ⊢ … ∧ Filter.Tendsto … (nhds 0) (nhds (∫ (x : X), (fun x => (df x) u ^ 2) x))
  simpa [e,b0] using dom (G:=fun c x=>(b (c•x)*df x u+f x*(c*db (c•x) u))^2) ((T.mul (2*M^2)).add (Hn.mul (2*L^2))).1 (fun c=>Continuous.aestronglyMeasurable (by fun_prop)) (by intro x;fun_prop) (fun c hc x=>by
   --> c : ℝ;  hc : |c| ≤ 1;  x : X
   --> ⊢ ‖(b (c • x) * (df x) u + f x * (c * (db (c • x)) u)) ^ 2‖ ≤ 2 * M ^ 2 * (df x) u ^ 2 + 2 * L ^ 2 * (1 * f x ^ 2)
   have q:‖b (c•x)*df x u+f x*(c*db (c•x) u)‖≤M*‖df x u‖+‖f x‖*(1*L):=by
    refine (norm_add_le _ _).trans ?_;simp only [norm_mul];gcongr;/-> ⊢ ‖b (c • x)‖ ≤ M -/ exacts [hM _,hc,hL _]
   rw [norm_pow];grw [q];rw [←sq_abs (f x),←sq_abs (df x u)];simp only [norm_eq_abs];/-> ⊢ (M * |(df x) u| + |f x| * (1 * L)) ^ 2 ≤ 2 * M ^ 2 * |(df x) u| ^ 2 + 2 * L ^ 2 * (1 * |f x| ^ 2) -/ nlinarith [sq_nonneg (M*|df x u|-|f x| *L)])
 have n':=(A Hn).2
 --> n' : Filter.Tendsto (fun c => ∫ (x : X), 1 * g c x ^ 2) (nhds 0) (nhds n)
 simp only [one_mul] at n'
 --> n' : Filter.Tendsto (fun c => ∫ (x : X), g c x ^ 2) (nhds 0) (nhds n)
 have L:=(((tendsto_finset_sum univ fun i _=>tendsto_finset_sum univ fun k _=>(B i k).2).const_mul (1/2)).add (A V).2).div n' np.ne'
 --> L : Filter.Tendsto ((fun x => (1 / 2 * ∑ c, ∑ c_1, ∫ (x_1 : X), (fderiv ℝ (g x) x_1) (ev c c_1) ^ 2) + ∫ (x_1 : X), Mo.potential x_1 * g x x_1 ^ 2) / fun c => ∫ (x : X), g c x ^ 2) (nhds 0) (nhds ((1 / 2 * ∑ c, ∑ c_1, t c c_1 + v) / n))
 refine ge_of_tendsto (L.mono_left (nhdsWithin_le_nhds (s:={0}ᶜ))) (eventually_nhdsWithin_iff.2 ?_)
 --> ⊢ ∀ᶠ (x : ℝ) in nhds 0, x ∈ {0}ᶜ → E ≤ ((fun x => (1 / 2 * ∑ c, ∑ c_1, ∫ (x_1 : X), (fderiv ℝ (g x) x_1) (ev c c_1) ^ 2) + ∫ (x_1 : X), Mo.potential x_1 * g x x_1 ^ 2) / fun c => ∫ (x : X), g c x ^ 2) x
 filter_upwards [n'.eventually_const_lt np,eventually_abs_sub_lt (0:ℝ) one_pos] with c a l z
 --> c : ℝ;  a : 0 < ∫ (x : X), g c x ^ 2;  l : |c - 0| < 1;  z : c ∈ {0}ᶜ
 --> ⊢ E ≤ ((fun x => (1 / 2 * ∑ c, ∑ c_1, ∫ (x_1 : X), (fderiv ℝ (g x) x_1) (ev c c_1) ^ 2) + ∫ (x_1 : X), Mo.potential x_1 * g x x_1 ^ 2) / fun c => ∫ (x : X), g c x ^ 2) c
 have l:|c|≤1:=by simpa using l.le
 refine (vari h (gs c) (cb.comp_smul z).mul_right (fun i j u v x=>?_) a).trans (le_of_eq ?_)
 --> V : Has (fun x => Mo.potential x * f x ^ 2) v✝
 --> L : Filter.Tendsto … (nhds 0) (nhds ((1 / 2 * ∑ c, ∑ c_1, t c c_1 + v✝) / n));  i j : Fin 14
 --> u : i ≠ j;  v : ↑i < 7 ↔ ↑j < 7;  x : Fin 14 → Space  ⊢ g c (x ∘ ⇑(Equiv.swap i j)) = -g c x
 · change b ((c•x)∘Equiv.swap i j)*f _= -(b (c•x)*f x)
   --> ⊢ b ((c • x) ∘ ⇑(Equiv.swap i j)) * f (x ∘ ⇑(Equiv.swap i j)) = -(b (c • x) * f x)
   rw [sy,p i j u v,mul_neg]
 --> ⊢ Mo.energy (g c) / ∫ (x : X), g c x ^ 2 = …
 · simp only [Particles.energy,kin,KK,Pi.div_apply]
   --> ⊢ (∫ (x : Fin 14 → Space), 1 / 2 * ∑ i, ∑ k, (fderiv ℝ (g c) x) (ev i k) ^ 2 + Mo.potential x * g c x ^ 2) / ∫ (x : X), g c x ^ 2 = ((1 / 2 * ∑ c_1, ∑ c_2, ∫ (x : X), (fderiv ℝ (g c) x) (ev c_1 c_2) ^ 2) + ∫ (x : X), Mo.potential x * g c x ^ 2) / ∫ (x : X), g c x ^ 2
   rw [(((hsum univ fun i _=>hsum univ fun k _=>⟨(B i k).1 c l,rfl⟩).mul (1/2)).add ⟨(A V).1 c l,rfl⟩).2]
lemma upper (F:Facts) {E:ℝ} (h:∀f,Mo.IsState f→ E≤Mo.energy f):E≤upp+nr:=by
 have e i x:P1 i ph x=Ps x:=by unfold P1 Ps;sc;/-> x✝¹ : Pm;  x✝ : x✝¹ ∈ HH  ⊢ sg x✝¹ * (ph (x✝¹ i) (x i) * ∏ l ∈ univ.erase i, ph (x✝¹ l) (x l)) = sg x✝¹ * ∏ l, ph (x✝¹ l) (x l) -/ rw [←mul_prod_erase univ _ (mem_univ i)]
 have l2 i (u:Fin 14→ Space→ℝ) (m:Fin 14→ℝ) (c:∀a,Measurable (u a)) (H:∀a,Has (fun x=>u a x*u a x) (m a)):Has (fun x=>1*P1 i u x^2) (∑s∈HH,m (s i)):=by
  have L a:MemLp (u a) 2 volume:=(memLp_two_iff_integrable_sq (c a).aestronglyMeasurable).2 (by simpa only [sq] using (H a).1)
  exact sl1 F i u (fun _=>1) m (fun a b=>((L a).integrable_mul (L b)).const_mul 1) (fun a=>by simpa using (H a).2)
 have n:Has (fun x=>1*Ps x^2) HH.card:=by simpa [e] using l2 0 ph (fun _=>1) (fun a=>(phs a).continuous.measurable) fun a=>by simpa using orth F a a Iff.rfl
 have T i k:Has (fun x=>fderiv ℝ Ps x (ev i k)^2) (∑s∈HH,TT (s i) k):=by simpa only [Pd,one_mul] using l2 i (dp k) _ (fun a=>by unfold dp bs;fun_prop) (hT F k)
 have V i a:=sl1 F i ph (fun x=>1/‖x-pt (R a)‖) (fun j=>VV j a) (fun j k=>by simpa only [one_div_mul_eq_div] using (hV F a j k).1) (fun j=>by simpa only [one_div_mul_eq_div,VV,de,ptd] using (hV F a j j).2)
 --> V : ∀ (i : Fin 14) (a : ℕ), Has (fun x => 1 / ‖x i - pt (R a)‖ * P1 i ph x ^ 2) (∑ s ∈ HH, VV (↑(s i)) a)
 have W:=(hsum univ fun i _=>((hsum univ fun j _=>sl2 F i j).mul (1/2)).sub (hsum (range 7) fun a _=>(V i a).mul (Z a))).add (n.mul nr)
 --> W : Has (fun x => ∑ i, (1 / 2 * ∑ i_1, 1 / ‖x i - x i_1‖ * Ps x ^ 2 - ∑ i_1 ∈ range 7, Z i_1 * (1 / ‖x i - pt (R i_1)‖ * P1 i ph x ^ 2)) + nr * (1 * Ps x ^ 2)) (∑ i, (1 / 2 * ∑ i_1, ∑ s ∈ HH, JK ↑(s i) ↑(s i_1) - ∑ i_1 ∈ range 7, Z i_1 * ∑ s ∈ HH, VV (↑(s i)) i_1) + nr * ↑(#HH))
 have p:(0:ℝ)<HH.card:=Nat.cast_pos.2 (card_pos.2 ⟨1,mH.2 fun _=>Iff.rfl⟩)
 refine (cut h Pss Pp p n (W.to (fun x=>by simp only [pot,e,add_mul,sub_mul,sum_mul,div_eq_mul_inv,one_mul,mul_assoc]) rfl) T).trans (le_of_eq ?_)
 --> ⊢ (1 / 2 * ∑ i, ∑ k, ∑ s ∈ HH, TT ↑(s i) ↑k + (∑ i, (1 / 2 * ∑ i_1, ∑ s ∈ HH, JK ↑(s i) ↑(s i_1) - ∑ i_1 ∈ range 7, Z i_1 * ∑ s ∈ HH, VV (↑(s i)) i_1) + nr * ↑(#HH))) / ↑(#HH) = upp + nr
 have q (s:Pm):upp=∑i,((1/2)*∑k:Fin 3,TT (s i) k+(1/2)*∑j,JK (s i) (s j)-∑a∈range 7,Z a*VV (s i) a):=by
  rw [upp,sum_range,←Equiv.sum_comp s];refine sum_congr rfl fun i _=>?_
  --> i : Fin 14;  x✝ : i ∈ univ
  --> ⊢ eo ↑(s i) = 1 / 2 * ∑ k, TT ↑(s i) ↑k + 1 / 2 * ∑ j, JK ↑(s i) ↑(s j) - ∑ a ∈ range 7, Z a * VV (↑(s i)) a
  rw [Equiv.sum_comp s fun j=>JK (s i) j,eo,sum_range (n:=3),sum_range (n:=14)];/-> ⊢ (∑ i_1, TT ↑(s i) ↑i_1) / 2 + (∑ i_1, JK ↑(s i) ↑i_1) / 2 - ∑ a ∈ range 7, Z a * VV (↑(s i)) a = 1 / 2 * ∑ k, TT ↑(s i) ↑k + 1 / 2 * ∑ i_1, JK ↑(s i) ↑i_1 - ∑ a ∈ range 7, Z a * VV (↑(s i)) a -/ ring
 have Q:=sum_congr (s₁:=HH) rfl fun s _=>q s
 --> Q : ∑ s ∈ HH, upp = ∑ s ∈ HH, ∑ i, (1 / 2 * ∑ k, TT ↑(s i) ↑k + 1 / 2 * ∑ j, JK ↑(s i) ↑(s j) - ∑ a ∈ range 7, Z a * VV (↑(s i)) a)
 rw [sum_const,nsmul_eq_mul] at Q
 --> Q : ↑(#HH) * upp = …
 rw [div_eq_iff p.ne']
 --> ⊢ … + … = (upp + nr) * ↑(#HH)
 simp only [sum_add_distrib,sum_sub_distrib,mul_sum,sum_comm (s:=HH)] at Q ⊢
 --> Q : ↑(#HH) * upp = ∑ x, ∑ y, ∑ x_1 ∈ HH, 1 / 2 * TT ↑(x_1 x) ↑y + ∑ x, ∑ y, ∑ x_1 ∈ HH, 1 / 2 * JK ↑(x_1 x) ↑(x_1 y) - ∑ x, ∑ y ∈ range 7, ∑ x_1 ∈ HH, Z y * VV (↑(x_1 x)) y
 --> ⊢ ∑ x, ∑ x_1, ∑ i ∈ HH, 1 / 2 * TT ↑(i x) ↑x_1 + (∑ x, ∑ x_1, ∑ i ∈ HH, 1 / 2 * JK ↑(i x) ↑(i x_1) - ∑ x, ∑ x_1 ∈ range 7, ∑ i ∈ HH, Z x_1 * VV (↑(i x)) x_1 + nr * ↑(#HH)) = (upp + nr) * ↑(#HH)
 linarith
theorem main : Facts → Claim (-88.90006) ∧ ¬Claim (-42.13629) := by
 intro F
 --> F : Facts
 obtain ⟨l,u⟩:=F.2.2.2.2.2.2.2.2.2.2.2.1
 --> l : -88.90006 ≤ low + nr;  u : upp + nr < -42.13629
 have b:∀e∈Mo.energy '' {f|Mo.IsState f},-88.90006≤e:=by
  rintro _ ⟨f,h,rfl⟩;/-> f : (Fin 14 → Space) → ℝ;  h : f ∈ {f | Mo.IsState f}  ⊢ -88.90006 ≤ Mo.energy f -/ exact l.trans (lower F h)
 exact ⟨Real.le_sInf b (by norm_num),not_le.2 ((upper F (E:=quantity) fun f h=>csInf_le ⟨_,b⟩ ⟨f,h,rfl⟩).trans_lt u)⟩
```
